# How narrow a Wannier function can be: bounds proved in Lean

## Problem

I want a rigorous lower bound on the spread of the Wannier functions of the lowest band of a one-dimensional optical superlattice. The Hamiltonian is H = −d²/dx² + 3 sin²x + 2 sin²2x. Lengths are in units of the inverse wavenumber of the laser with the longer wavelength, and energies in units of its recoil energy. A Wannier function is a state whose translates by whole periods form an orthonormal basis of the band, and its spread is the variance of its position. There are many such functions, because the phase of each Bloch wave is free, and the bound must hold for all of them. It limits how compact the orbitals of a one-band Hubbard model of this lattice can be. The known value, from my own plane-wave calculation of the maximally localised Wannier function, is 0.466186675252.

## Result

The exact value is 0.466186675252259173552676159881683550099845611613805150253432257030623542239773… The proved lower and upper bounds agree to 21596 decimal places. The bounds differ by 7.7e-21597 of the upper one. The known value quoted above is only approximate.

## The claim in Lean 4

```lean
import Mathlib

open MeasureTheory

/-- The depth of the lattice with period π. -/
noncomputable def long : ℝ := 3

/-- The strength of the lattice with period π / 2. -/
noncomputable def short : ℝ := 2

noncomputable def potential (x : ℝ) : ℝ :=
  long * Real.sin x ^ 2 + short * Real.sin (2 * x) ^ 2

/-- The mean energy of a smooth state that decays rapidly. -/
noncomputable def energy (w : SchwartzMap ℝ ℝ) : ℝ :=
  ∫ x, (deriv w x ^ 2 + potential x * w x ^ 2)

/-- The translates of `w` by whole periods are orthonormal. -/
def HasOrthonormalTranslates (w : SchwartzMap ℝ ℝ) : Prop :=
  ∀ n : ℤ, (∫ x, w x * w (x - n * Real.pi)) = if n = 0 then 1 else 0

/-- Kohn's variational principle: of the states with orthonormal translates, the lowest band's
Wannier functions are those with the least energy. The narrowest of them can be taken to be real. -/
def IsWannier (w : SchwartzMap ℝ ℝ) : Prop :=
  HasOrthonormalTranslates w ∧ ∀ v, HasOrthonormalTranslates v → energy w ≤ energy v

/-- Every Wannier function's mean square distance from any point is at least `bound`. -/
def Claim (bound : ℝ) : Prop :=
  ∀ w, IsWannier w → ∀ centre : ℝ, bound ≤ ∫ x, (x - centre) ^ 2 * w x ^ 2
```

## Numerical facts

These assertions were checked in ball arithmetic. The proof assumes them, as the proposition `Facts` about exact real numbers, with their definitions in the namespace `Numerics`. A body of `...` stands for an array in the certificate.

```python
# Written by solver/run.sh. See solver/README.md for the argument.
# Long numbers are sums of limbs of 7214 bits, so that every product of two limbs is exact.
bits = 15986
def zero() -> Nat: ...

# Only for speed: once malloc has freed one large table, it stops handing small amounts of memory back and forth.
def warm(j: Nat) -> Nat:
    @table(j)
    def scratch(i: Nat) -> Nat:
        return i
    return scratch(0)
warmed = warm(3000000)

# V - E = (w0 - wr t + 4 va cos 2x + 2 vb cos 4x) / den, where E = centre + radius t.
den = real(32)
w0 = real(5)
wr = real(7)
va = (-12)
vb = (-16)
radius = wr / den
rr = radius * radius

# ---- Rounding, by comparisons. The proof assumes nothing about these functions.
base = real(2) ** 64
half = real(1) / 2
@table(520)
def basepow(i: Nat) -> Real:
    return base ** i
def word(x: Real, c: Nat, s: Nat) -> Nat:
    return c if s == 0 else word(x, c if x < real(c + s) else c + s, s // 2)
def whole(x: Real) -> Real:
    return word(x, 0, 9223372036854775808)
def peel(x: Real, i: Nat) -> Real:
    return x if i == 0 else peel((x - whole(x)) * base, i - 1)
def fraction(x: Real, i: Nat) -> Real:
    return peel(x, i + 1) / base if i < 12 else fraction(peel(x, 12), i - 12)
def wordcount(x: Real, c: Nat, s: Nat) -> Nat:
    return c if s == 0 else wordcount(x, c if x < basepow(c + s) else c + s, s // 2)
def rounddown(x: Real) -> Real:
    i = wordcount(x, 0, 256)
    return 0 if x < 1 else x - fraction(x / basepow(i), i)
def nearest(x: Real) -> Real:
    return -rounddown(half - x) if x < 0 else rounddown(x + half)
def refine(x: Real, y: Real) -> Real:
    z = nearest(x)
    return z + nearest(x - z + y)
@table(12)
def unit(l: Nat) -> Real:
    return half ** (7214 * (l + 1))

# ---- Toom's algorithm: 137 products give a 69 by 69 Toeplitz matrix times a vector.
def toomx(e: Nat) -> Real: ...
def toomy(e: Nat) -> Real: ...
def toomword(i: Nat, j: Nat) -> Nat: ...
def toomsign(i: Nat) -> Real: ...
tsc = real(164614807797709100889223…(275 characters))
@table(137, 69)
def tA(e: Nat, a: Nat) -> Real:
    return toomx(e) ** a * toomy(e) ** (68 - a)
@table(137, 69)
def tB(e: Nat, b: Nat) -> Real:
    return tA(e, 68 - b)
@table(137, 137)
def tW(e: Nat, j: Nat) -> Real:
    return toomsign(137 * e + j) * sum(toomword(137 * e + j, i) * basepow(i) for i in range(17))
assert 0 < tsc and all(sum(tA(e, a) * tB(e, b) * tW(e, j) for e in range(137)) == (tsc if j + b + 1 == a + 69 else 0) for a in range(69) for b in range(69) for j in range(137))
# ---- A positive supersolution, in powers of 1 - sin x: the disc lies below the first Dirichlet eigenvalue.
def superpart(j: Nat, i: Nat) -> Real: ...
supJ = 140 + zero()
supG = 16 + zero()
@table(supJ + 1)
def pc(j: Nat) -> Real:
    return sum(superpart(j, i) for i in range(3))
def vc(i: Nat) -> Real:
    return (w0 - wr - 4 * va + 2 * vb if i == 0 else 16 * va - 32 * vb if i == 1 else 80 * vb - 8 * va if i == 2 else -64 * vb if i == 3 else 16 * vb) / den
def supres(i: Nat) -> Real:
    return sum(vc(j) * pc(i - j) if j <= i and i - j < supJ + 1 else 0 for j in range(5)) + (i * i * pc(i) if i < supJ + 1 else 0) - ((i + 1) * (2 * i + 1) * pc(i + 1) if i < supJ else 0)
@table(supG + 1, supJ + 1)
def supsh(g: Nat, i: Nat) -> Real:
    return sum(pc(j) * choose(j, i) * real(g) ** (j - i) / real(supG) ** j for j in range(supJ + 1))
def supmax(g: Nat) -> Real:
    return supsh(0, 0) if g == 0 else max(supmax(g - 1), supsh(g, 0))
supY = 3 * supmax(supG)
assert 0 < supG and sum(abs(supres(i + 1)) for i in range(supJ + 4)) <= supres(0) and all(1 + sum(abs(supsh(g, i + 1)) for i in range(supJ)) <= supsh(g, 0) and 2 * supsh(g, 0) <= supY for g in range(supG + 1))
# These bound |V - E| on the disc.
vmax = (abs(w0) + wr + 4 * abs(va) + 2 * abs(vb)) / den
vroot = max(2, sqrt(vmax) + 0.001)
assert vmax <= 100 and vmax <= vroot * vroot
# ---- The recurrence's 12 by 12 transfer matrices, and a tree of their exact products.
def pos(j: Nat) -> Nat: ...
def delta(u: Nat, c: Nat) -> Real:
    return real(1) if u == c else 0
def stepf(m: Nat, x: Real, w: Real, c: Nat, u: Nat) -> Real:
    return (-(den*den*delta(u, 0)) if c == 0 else den*(2*vb*delta(u, 8)-den*delta(u, 0)) if c == 1 else 2*den*vb*delta(u, 9)-(w+4*va+2*vb)*(2*vb*delta(u, 8)-den*delta(u, 0)) if c == 2 else den*vb*delta(u, 10) if c == 3 else den*den*(delta(u, 0)-delta(u, 4)) if c == 4 else 2*den*(vb*(delta(u, 5)+delta(u, 7))-va*(delta(u, 4)+delta(u, 0))) if c == 5 else den*vb*(delta(u, 11)-delta(u, 10)) if c == 6 else 2*den*(vb*delta(u, 1)-va*delta(u, 0)) if c == 7 else 0) if m == 0 else (vb*(x+1)*delta(u, 1)-va*(2*x+1)*delta(u, 0) if c == 0 else vb*(x+1)*delta(u, 2)-x*(den*x*x+w)*delta(u, 0) if c == 1 else vb*(x+1)*delta(u, 3)-va*(2*x-1)*delta(u, 0) if c == 2 else -(vb*(x-1)*delta(u, 0)) if c == 3 else vb*((x+1)*delta(u, 5)+delta(u, 1))-va*((2*x+1)*delta(u, 4)+2*delta(u, 0)) if c == 4 else vb*((x+1)*delta(u, 6)+delta(u, 2))-x*(den*x*x+w)*delta(u, 4)-(3*den*x*x+w)*delta(u, 0) if c == 5 else vb*((x+1)*delta(u, 7)+delta(u, 3))-va*((2*x-1)*delta(u, 4)+2*delta(u, 0)) if c == 6 else -(vb*((x-1)*delta(u, 4)+delta(u, 0))) if c == 7 else vb*(x+1)*delta(u, 8)-den*delta(u, 0) if c == 8 else vb*(x+1)*delta(u, 9)+2*den*x*x*delta(u, 0) if c == 9 else vb*x*delta(u, 10)-den*delta(u, 0) if c == 10 else vb*(x*delta(u, 11)+delta(u, 10))-den*delta(u, 4) if c == 11 else 0)
def stepg(m: Nat, x: Real) -> Real:
    return abs(vb) * (x + 2) * (den if m == 0 else 1)
def T0(j: Nat, c: Nat, u: Nat, i: Nat) -> Real:
    return (delta(u, c) if i == 0 else 0) if pos(j + 1) == pos(j) else stepf(pos(j), pos(j), w0, c, u) if i == 0 else stepf(pos(j), pos(j), w0 - wr, c, u) - stepf(pos(j), pos(j), w0, c, u)
def gam0(j: Nat) -> Real:
    return 1 if pos(j + 1) == pos(j) else stepg(pos(j), pos(j))
def lastdT0(j: Nat, c: Nat, u: Nat, i: Nat) -> Nat:
    return 0 if i == 0 else lastdT0(j, c, u, i - 1) if T0(j, c, u, i - 1) == 0 else i
@table(10240, 12, 12)
def dT0(j: Nat, c: Nat, u: Nat) -> Nat:
    return lastdT0(j, c, u, 2)
assert all((pos(j + 1) == pos(j) or pos(j + 1) == pos(j) + 1) and all(dT0(j, c, u) <= 2 and all(T0(j, c, u, dT0(j, c, u) + i) == 0 for i in range(2 - dT0(j, c, u))) for c in range(12) for u in range(12)) for j in range(10240))
def div1(j: Nat) -> Real:
    return 1
def T1(j: Nat, c: Nat, u: Nat, i: Nat) -> Real:
    return sum(T0(2 * j, c, v, a) * T0(2 * j + 1, v, u, i - a) if a <= i and i - a < dT0(2 * j + 1, v, u) else 0 for v in range(12) for a in range(dT0(2 * j, c, v))) / div1(j)
def gam1(j: Nat) -> Real:
    return gam0(2 * j) * gam0(2 * j + 1) / abs(div1(j))
def lastdT1(j: Nat, c: Nat, u: Nat, i: Nat) -> Nat:
    return 0 if i == 0 else lastdT1(j, c, u, i - 1) if T1(j, c, u, i - 1) == 0 else i
@table(5120, 12, 12)
def dT1(j: Nat, c: Nat, u: Nat) -> Nat:
    return lastdT1(j, c, u, 3)
assert all((dT1(j, c, u) <= 3 and all(T1(j, c, u, dT1(j, c, u) + i) == 0 for i in range(3 - dT1(j, c, u)))) and all(dT0(2 * j, c, v) + dT0(2 * j + 1, v, u) <= 3 + 1 for v in range(12)) for j in range(5120) for c in range(12) for u in range(12))
def div2(j: Nat) -> Real:
    return 1
@table(2560, 12, 12, 3)
def T2(j: Nat, c: Nat, u: Nat, i: Nat) -> Real:
    return sum(T1(2 * j, c, v, a) * T1(2 * j + 1, v, u, i - a) if a <= i and i - a < dT1(2 * j + 1, v, u) else 0 for v in range(12) for a in range(dT1(2 * j, c, v))) / div2(j)
def gam2(j: Nat) -> Real:
    return gam1(2 * j) * gam1(2 * j + 1) / abs(div2(j))
def lastdT2(j: Nat, c: Nat, u: Nat, i: Nat) -> Nat:
    return 0 if i == 0 else lastdT2(j, c, u, i - 1) if T2(j, c, u, i - 1) == 0 else i
@table(2560, 12, 12)
def dT2(j: Nat, c: Nat, u: Nat) -> Nat:
    return lastdT2(j, c, u, 3)
assert all((dT2(j, c, u) <= 3 and all(T2(j, c, u, dT2(j, c, u) + i) == 0 for i in range(3 - dT2(j, c, u)))) and all(dT1(2 * j, c, v) + dT1(2 * j + 1, v, u) <= 3 + 1 for v in range(12)) for j in range(2560) for c in range(12) for u in range(12))
def gword3(j: Nat, i: Nat) -> Nat: ...
def gtwo3(j: Nat) -> Nat: ...
@table(1280)
def div3(j: Nat) -> Real:
    return real(2) ** gtwo3(j) * sum(gword3(j, i) * basepow(i) for i in range(1))
# Left out here: 112 repetitive lines, which define T3, gam3, lastdT3, dT3, gword4, gtwo4, div4, T4, gam4, lastdT4, dT4, gword5 and more.

def wXT(d: Nat) -> Nat:
    return 0 if d == 0 else (d + 2 * 69 - 2) // 69
def wYT(d: Nat) -> Nat:
    return (d + 69 - 1) // 69
@table(10, 12, 12, 137, 5)
def EXT(j: Nat, c: Nat, u: Nat, e: Nat, w: Nat) -> Real:
    return sum(tW(e, b) * (T9(2 * j, c, u, 69 * w + b + 1 - 69) if 69 <= 69 * w + b + 1 and 69 * w + b + 1 - 69 < dT9(2 * j, c, u) else 0) for b in range(137))
@table(10, 12, 12, 137, 4)
def EYT(j: Nat, c: Nat, u: Nat, e: Nat, w: Nat) -> Real:
    return sum(tB(e, b) * (T9(2 * j + 1, c, u, 69 * w + b) if 69 * w + b < dT9(2 * j + 1, c, u) else 0) for b in range(69))
@table(10, 12, 12, 137, 8)
def PT(j: Nat, c: Nat, u: Nat, e: Nat, i: Nat) -> Real:
    return sum(EXT(j, c, v, e, w) * EYT(j, v, u, e, i - w) if w <= i and i - w < wYT(dT9(2 * j + 1, v, u)) else 0 for v in range(12) for w in range(wXT(dT9(2 * j, c, v))))
@table(10, 12, 12, 552)
def T10(j: Nat, c: Nat, u: Nat, i: Nat) -> Real:
    return sum(tA(e, i % 69) * PT(j, c, u, e, i // 69) for e in range(137)) / tsc / div10(j)
def gam10(j: Nat) -> Real:
    return gam9(2 * j) * gam9(2 * j + 1) / abs(div10(j))
def lastdT10(j: Nat, c: Nat, u: Nat, i: Nat) -> Nat:
    return 0 if i == 0 else lastdT10(j, c, u, i - 1) if T10(j, c, u, i - 1) == 0 else i
@table(10, 12, 12)
def dT10(j: Nat, c: Nat, u: Nat) -> Nat:
    return lastdT10(j, c, u, 552)
assert all((dT10(j, c, u) <= 69 * 8 and all(T10(j, c, u, dT10(j, c, u) + i) == 0 for i in range(69 * 8 - dT10(j, c, u)))) and all(wXT(dT9(2 * j, c, v)) + wYT(dT9(2 * j + 1, v, u)) <= 8 + 1 for v in range(12)) for j in range(10) for c in range(12) for u in range(12))
# ---- Two solutions, carried from the highest mode down, one block at a time.
def S10(c: Nat, l: Nat, i: Nat) -> Real:
    return 1 if c == 0 or c == 13 else 0
def dS10(c: Nat, l: Nat) -> Nat:
    return 1
eps10 = real(10000)
# Modes 5639 to 6191.
@table(144, 278)
def high9(c: Nat, i: Nat) -> Real:
    return unit(0) * nearest(T10(9, c // 12, c % 12, i) / unit(0))
def X9(c: Nat, l: Nat, i: Nat) -> Real:
    return high9(c, i) if l == 0 else T10(9, c // 12, c % 12, i) - high9(c, i)
def dX9(c: Nat, l: Nat) -> Nat:
    return dT10(9, c // 12, c % 12)
def nt9(o: Nat) -> Nat:
    return 12
def ia9(o: Nat, u: Nat) -> Nat:
    return 12 * (o % 12) + u
def ib9(o: Nat, u: Nat) -> Nat:
    return 12 * (o // 12) + u
def co9(o: Nat, u: Nat) -> Real:
    return 1
mul9 = real(2) ** 0
@table(144, 2)
def wX9(c: Nat, l: Nat) -> Nat:
    return 0 if dX9(c, l) == 0 else (dX9(c, l) + 2 * 69 - 2) // 69
@table(24, 1)
def wY9(c: Nat, l: Nat) -> Nat:
    return (dS10(c, l) + 69 - 1) // 69
def mX9(j: Nat) -> Nat:
    return 0 if j == 0 else max(mX9(j - 1), wX9((j - 1) // 2, (j - 1) % 2))
@table(144, 2, 137, mX9(288))
def EX9(c: Nat, l: Nat, e: Nat, w: Nat) -> Real:
    return sum(tW(e, j) * (X9(c, l, 69 * w + j + 1 - 69) if 69 <= 69 * w + j + 1 and 69 * w + j + 1 - 69 < dX9(c, l) else 0) for j in range(137))
def need9(o: Nat, u: Nat, j: Nat, i: Nat) -> Nat:
    return wX9(ia9(o, u), i) + wY9(ib9(o, u), j) - 1 if u < nt9(o) and j + i < 1 else 0
@table(576)
def most9(j: Nat) -> Nat:
    return max(0 if j == 0 else most9(j - 1), need9(j // 24, j // 2 % 12, j // 2 % 1, j % 2))
n9 = 0 if zero() == 1 else most9(575)
def mY9(j: Nat) -> Nat:
    return 0 if j == 0 else max(mY9(j - 1), wY9((j - 1) // 1, (j - 1) % 1))
@table(24, 1, 137, mY9(24))
def EY9(c: Nat, l: Nat, e: Nat, w: Nat) -> Real:
    return sum(tB(e, b) * (S10(c, l, 69 * w + b) if 69 * w + b < dS10(c, l) else 0) for b in range(69))
@table(24, 1, 137, n9)
def P9(o: Nat, l: Nat, e: Nat, i: Nat) -> Real:
    return sum(co9(o, u) * sum(sum(EX9(ia9(o, u), l - j, e, w) * EY9(ib9(o, u), j, e, i - w) if w <= i and i - w < wY9(ib9(o, u), j) else 0 for w in range(wX9(ia9(o, u), l - j))) if j <= l and l - j < 2 else 0 for j in range(1)) for u in range(nt9(o)))
def raw9(o: Nat, l: Nat, i: Nat) -> Real:
    return sum(tA(e, i % 69) * P9(o, l, e, i // 69) for e in range(137)) / tsc * mul9
@table(144, 2)
def nX9(c: Nat, l: Nat) -> Real:
    return sum(abs(X9(c, l, i)) for i in range(dX9(c, l)))
@table(24, 1)
def nY9(c: Nat, l: Nat) -> Real:
    return sum(abs(S10(c, l, i)) for i in range(dS10(c, l)))
@table(24)
def drop9(o: Nat) -> Real:
    return abs(mul9) * sum(abs(co9(o, u)) * (0 * (sum(nY9(ib9(o, u), j) for j in range(1)) + 0) + sum(nX9(ia9(o, u), i) for i in range(2)) * 0 + sum(nX9(ia9(o, u), i) * nY9(ib9(o, u), j) if 1 <= j + i else 0 for j in range(1) for i in range(2))) for u in range(nt9(o)))
lost9 = unit(0) + 1.01 * sum(drop9(o) for o in range(24))
assert all(drop9(o) <= lost9 and all(ia9(o, u) < 144 and ib9(o, u) < 24 and all(1 <= j + i or wX9(ia9(o, u), i) + wY9(ib9(o, u), j) <= n9 + 1 for j in range(1) for i in range(2)) for u in range(nt9(o))) for o in range(24))
fine9 = half ** 7214
@table(24, 1, 69 * n9)
def C9(o: Nat, l: Nat, i: Nat) -> Real:
    return fine9 * nearest(raw9(o, l, i) / fine9) if l + 1 == 1 else 0 if P9(o, l, 136, i // 69) == 0 else unit(l) * refine(raw9(o, l, i) / unit(l), raw9(o, l + 1, i) / unit(l))
@table(24, 1, 69 * n9)
def S9(o: Nat, l: Nat, i: Nat) -> Real:
    return C9(o, l, i) if l == 0 else raw9(o, l - 1, i) - C9(o, l - 1, i) + C9(o, l, i)
def lastdS9(o: Nat, l: Nat, i: Nat) -> Nat:
    return 0 if i == 0 else lastdS9(o, l, i - 1) if S9(o, l, i - 1) == 0 else i
@table(24, 1)
def dS9(o: Nat, l: Nat) -> Nat:
    return lastdS9(o, l, 69 * n9)
@table(24)
def cut9(o: Nat) -> Real:
    return sum(abs(raw9(o, 1 - 1, i) - C9(o, 1 - 1, i)) for i in range(69 * n9))
err9 = 1.01 * (lost9 + sum(cut9(o) for o in range(24)))
assert all(lost9 + cut9(o) <= err9 and all(dS9(o, l) <= 69 * n9 and all(S9(o, l, dS9(o, l) + i) == 0 for i in range(69 * n9 - dS9(o, l))) for l in range(1)) for o in range(24))
eps9 = abs(mul9) * (gam10(9) * eps10) + 10000 * err9
# Left out here: 657 repetitive lines, which define high8, X8, dX8, nt8, ia8, ib8, co8, wX8, wY8, mX8, EX8, need8 and more.

# ---- Layer 1: the eight minors of the two solutions. The first three are D, D rho and D kappa.
def YM(c: Nat, l: Nat, i: Nat) -> Real:
    return S0(12 + c, l, i)
def dYM(c: Nat, l: Nat) -> Nat:
    return dS0(12 + c, l)
def ntM(o: Nat) -> Nat:
    return 2
def iaM(o: Nat, u: Nat) -> Nat:
    return (o if o < 7 else 3) if u == 0 else (7 if o < 7 else 0)
def ibM(o: Nat, u: Nat) -> Nat:
    return (7 if o < 7 else 0) if u == 0 else (o if o < 7 else 3)
def coM(o: Nat, u: Nat) -> Real:
    return 1 if u == 0 else -1
mulM = real(2) ** 32
@table(8, 10)
def wXM(c: Nat, l: Nat) -> Nat:
    return 0 if dS0(c, l) == 0 else (dS0(c, l) + 2 * 69 - 2) // 69
@table(8, 10)
def wYM(c: Nat, l: Nat) -> Nat:
    return (dYM(c, l) + 69 - 1) // 69
def mXM(j: Nat) -> Nat:
    return 0 if j == 0 else max(mXM(j - 1), wXM((j - 1) // 10, (j - 1) % 10))
@table(8, 10, 137, mXM(80))
def EXM(c: Nat, l: Nat, e: Nat, w: Nat) -> Real:
    return sum(tW(e, j) * (S0(c, l, 69 * w + j + 1 - 69) if 69 <= 69 * w + j + 1 and 69 * w + j + 1 - 69 < dS0(c, l) else 0) for j in range(137))
def needM(o: Nat, u: Nat, j: Nat, i: Nat) -> Nat:
    return wXM(iaM(o, u), i) + wYM(ibM(o, u), j) - 1 if u < ntM(o) and j + i < 10 else 0
@table(1600)
def mostM(j: Nat) -> Nat:
    return max(0 if j == 0 else mostM(j - 1), needM(j // 200, j // 100 % 2, j // 10 % 10, j % 10))
nM = 0 if zero() == 1 else mostM(1599)
def mYM(j: Nat) -> Nat:
    return 0 if j == 0 else max(mYM(j - 1), wYM((j - 1) // 10, (j - 1) % 10))
@table(8, 10, 137, mYM(80))
def EYM(c: Nat, l: Nat, e: Nat, w: Nat) -> Real:
    return sum(tB(e, b) * (YM(c, l, 69 * w + b) if 69 * w + b < dYM(c, l) else 0) for b in range(69))
@table(8, 10, 137, nM)
def PM(o: Nat, l: Nat, e: Nat, i: Nat) -> Real:
    return sum(coM(o, u) * sum(sum(EXM(iaM(o, u), l - j, e, w) * EYM(ibM(o, u), j, e, i - w) if w <= i and i - w < wYM(ibM(o, u), j) else 0 for w in range(wXM(iaM(o, u), l - j))) if j <= l and l - j < 10 else 0 for j in range(10)) for u in range(ntM(o)))
def rawM(o: Nat, l: Nat, i: Nat) -> Real:
    return sum(tA(e, i % 69) * PM(o, l, e, i // 69) for e in range(137)) / tsc * mulM
@table(8, 10)
def nXM(c: Nat, l: Nat) -> Real:
    return sum(abs(S0(c, l, i)) for i in range(dS0(c, l)))
@table(8, 10)
def nYM(c: Nat, l: Nat) -> Real:
    return sum(abs(YM(c, l, i)) for i in range(dYM(c, l)))
@table(8)
def dropM(o: Nat) -> Real:
    return abs(mulM) * sum(abs(coM(o, u)) * (0 * (sum(nYM(ibM(o, u), j) for j in range(10)) + 0) + sum(nXM(iaM(o, u), i) for i in range(10)) * 0 + sum(nXM(iaM(o, u), i) * nYM(ibM(o, u), j) if 10 <= j + i else 0 for j in range(10) for i in range(10))) for u in range(ntM(o)))
lostM = unit(9) + 1.01 * sum(dropM(o) for o in range(8))
assert all(dropM(o) <= lostM and all(iaM(o, u) < 8 and ibM(o, u) < 8 and all(10 <= j + i or wXM(iaM(o, u), i) + wYM(ibM(o, u), j) <= nM + 1 for j in range(10) for i in range(10)) for u in range(ntM(o))) for o in range(8))
fineM = half ** 72140
@table(8, 10, 69 * nM)
def CM(o: Nat, l: Nat, i: Nat) -> Real:
    return fineM * nearest(rawM(o, l, i) / fineM) if l + 1 == 10 else 0 if PM(o, l, 136, i // 69) == 0 else unit(l) * refine(rawM(o, l, i) / unit(l), rawM(o, l + 1, i) / unit(l))
@table(8, 10, 69 * nM)
def SM(o: Nat, l: Nat, i: Nat) -> Real:
    return CM(o, l, i) if l == 0 else rawM(o, l - 1, i) - CM(o, l - 1, i) + CM(o, l, i)
def lastdSM(o: Nat, l: Nat, i: Nat) -> Nat:
    return 0 if i == 0 else lastdSM(o, l, i - 1) if SM(o, l, i - 1) == 0 else i
@table(8, 10)
def dSM(o: Nat, l: Nat) -> Nat:
    return lastdSM(o, l, 69 * nM)
@table(8)
def cutM(o: Nat) -> Real:
    return sum(abs(rawM(o, 10 - 1, i) - CM(o, 10 - 1, i)) for i in range(69 * nM))
errM = 1.01 * (lostM + sum(cutM(o) for o in range(8)))
assert all(lostM + cutM(o) <= errM and all(dSM(o, l) <= 69 * nM and all(SM(o, l, dSM(o, l) + i) == 0 for i in range(69 * nM - dSM(o, l))) for l in range(10)) for o in range(8))
# D has no zero in the disc, and the trial functions are close to the true ones.
limbs = 10
def inverse(i: Nat) -> Real: ...
ninv = 2 + zero()
def unity(i: Nat) -> Real:
    return sum(inverse(j) * SM(0, 0, i - j) if j <= i and i - j < dSM(0, 0) else 0 for j in range(ninv))
@table(24)
def norm0(c: Nat) -> Real:
    return sum(abs(S0(c, l, i)) for l in range(limbs) for i in range(dS0(c, l)))
@table(8)
def normM(c: Nat) -> Real:
    return sum(abs(SM(c, l, i)) for l in range(limbs) for i in range(dSM(c, l))) + errM
big0 = 1.01 * sum(norm0(c) for c in range(24))
bigM = 1.01 * sum(normM(c) for c in range(8))
invD = 2 * sum(abs(inverse(i)) for i in range(ninv))
defect = 6 * abs(mulM) * big0 * bigM * invD ** 2 * eps0
tame = 10 + max(max(2 * vroot * exp(vroot * pi), 1 + 4 * vroot ** 2 * supY), normM(1) * invD)
errZ = errM + bigM * (tame ** 18 * defect + defect)
assert pos(0) == 0 and all(norm0(c) <= big0 for c in range(24)) and all(normM(c) <= bigM for c in range(8)) and 0 < limbs and abs(unity(0) - 1) + sum(abs(unity(i + 1)) for i in range(ninv + dSM(0, 0))) + invD / 2 * (errM + sum(abs(SM(0, l + 1, i)) for l in range(limbs - 1) for i in range(dSM(0, l + 1)))) <= 1 / 2 and 10 <= tame and 2 * vroot * exp(vroot * pi) <= tame and 1 + 4 * vroot ** 2 * supY <= tame and defect + normM(1) * invD <= show(tame) and tame ** 8 * show(defect) <= 1 / 2
# ---- Layer 2: U = D^2 rho kappa, D^2, and two parts of the quantum metric.
def selXQ(c: Nat) -> Nat:
    return 3 if c == 0 else 0 if c == 1 else 4 if c == 2 else 12 if c == 3 else 15 if c == 4 else 1
def XQ(c: Nat, l: Nat, i: Nat) -> Real:
    return SM(selXQ(c) // 3, l, i) if selXQ(c) % 3 == 0 else (i + 1) * SM(selXQ(c) // 3, l, i + 1) if selXQ(c) % 3 == 1 else (i + 1) * ((i + 1 + 1) * SM(selXQ(c) // 3, l, i + 1 + 1))
def dXQ(c: Nat, l: Nat) -> Nat:
    return dSM(selXQ(c) // 3, l) - selXQ(c) % 3
def selYQ(c: Nat) -> Nat:
    return 6 if c == 0 else 0 if c == 1 else 7 if c == 2 else 18 if c == 3 else 9 if c == 4 else 21 if c == 5 else 2 if c == 6 else 1
def YQ(c: Nat, l: Nat, i: Nat) -> Real:
    return SM(selYQ(c) // 3, l, i) if selYQ(c) % 3 == 0 else (i + 1) * SM(selYQ(c) // 3, l, i + 1) if selYQ(c) % 3 == 1 else (i + 1) * ((i + 1 + 1) * SM(selYQ(c) // 3, l, i + 1 + 1))
def dYQ(c: Nat, l: Nat) -> Nat:
    return dSM(selYQ(c) // 3, l) - selYQ(c) % 3
def ntQ(o: Nat) -> Nat:
    return 1 if o == 0 else 1 if o == 1 else 4 if o == 2 else 2
def iaQ(o: Nat, u: Nat) -> Nat:
    return (0) if o == 0 else (1) if o == 1 else (2 if u == 0 else 1 if u == 1 else 3 if u == 2 else 4) if o == 2 else (1 if u == 0 else 5)
def ibQ(o: Nat, u: Nat) -> Nat:
    return (0) if o == 0 else (1) if o == 1 else (2 if u == 0 else 3 if u == 1 else 4 if u == 2 else 5) if o == 2 else (6 if u == 0 else 7)
def coQ(o: Nat, u: Nat) -> Real:
    return (1) if o == 0 else (1) if o == 1 else (3 if u == 0 else 3 * rr if u == 1 else -3 * rr if u == 2 else 3 * rr) if o == 2 else (2 if u == 0 else -3)
mulQ = real(2) ** 10
@table(6, 10)
def wXQ(c: Nat, l: Nat) -> Nat:
    return 0 if dXQ(c, l) == 0 else (dXQ(c, l) + 2 * 69 - 2) // 69
@table(8, 10)
def wYQ(c: Nat, l: Nat) -> Nat:
    return (dYQ(c, l) + 69 - 1) // 69
def mXQ(j: Nat) -> Nat:
    return 0 if j == 0 else max(mXQ(j - 1), wXQ((j - 1) // 10, (j - 1) % 10))
@table(6, 10, 137, mXQ(60))
def EXQ(c: Nat, l: Nat, e: Nat, w: Nat) -> Real:
    return sum(tW(e, j) * (XQ(c, l, 69 * w + j + 1 - 69) if 69 <= 69 * w + j + 1 and 69 * w + j + 1 - 69 < dXQ(c, l) else 0) for j in range(137))
def needQ(o: Nat, u: Nat, j: Nat, i: Nat) -> Nat:
    return wXQ(iaQ(o, u), i) + wYQ(ibQ(o, u), j) - 1 if u < ntQ(o) and j + i < 10 else 0
@table(1600)
def mostQ(j: Nat) -> Nat:
    return max(0 if j == 0 else mostQ(j - 1), needQ(j // 400, j // 100 % 4, j // 10 % 10, j % 10))
nQ = 0 if zero() == 1 else mostQ(1599)
def mYQ(j: Nat) -> Nat:
    return 0 if j == 0 else max(mYQ(j - 1), wYQ((j - 1) // 10, (j - 1) % 10))
@table(8, 10, 137, mYQ(80))
def EYQ(c: Nat, l: Nat, e: Nat, w: Nat) -> Real:
    return sum(tB(e, b) * (YQ(c, l, 69 * w + b) if 69 * w + b < dYQ(c, l) else 0) for b in range(69))
@table(4, 10, 137, nQ)
def PQ(o: Nat, l: Nat, e: Nat, i: Nat) -> Real:
    return sum(coQ(o, u) * sum(sum(EXQ(iaQ(o, u), l - j, e, w) * EYQ(ibQ(o, u), j, e, i - w) if w <= i and i - w < wYQ(ibQ(o, u), j) else 0 for w in range(wXQ(iaQ(o, u), l - j))) if j <= l and l - j < 10 else 0 for j in range(10)) for u in range(ntQ(o)))
def rawQ(o: Nat, l: Nat, i: Nat) -> Real:
    return sum(tA(e, i % 69) * PQ(o, l, e, i // 69) for e in range(137)) / tsc * mulQ
@table(6, 10)
def nXQ(c: Nat, l: Nat) -> Real:
    return sum(abs(XQ(c, l, i)) for i in range(dXQ(c, l)))
@table(8, 10)
def nYQ(c: Nat, l: Nat) -> Real:
    return sum(abs(YQ(c, l, i)) for i in range(dYQ(c, l)))
@table(4)
def dropQ(o: Nat) -> Real:
    return abs(mulQ) * sum(abs(coQ(o, u)) * ((4294967296 * errZ) * (sum(nYQ(ibQ(o, u), j) for j in range(10)) + (4294967296 * errZ)) + sum(nXQ(iaQ(o, u), i) for i in range(10)) * (4294967296 * errZ) + sum(nXQ(iaQ(o, u), i) * nYQ(ibQ(o, u), j) if 10 <= j + i else 0 for j in range(10) for i in range(10))) for u in range(ntQ(o)))
lostQ = unit(9) + 1.01 * sum(dropQ(o) for o in range(4))
assert all(dropQ(o) <= lostQ and all(iaQ(o, u) < 6 and ibQ(o, u) < 8 and all(10 <= j + i or wXQ(iaQ(o, u), i) + wYQ(ibQ(o, u), j) <= nQ + 1 for j in range(10) for i in range(10)) for u in range(ntQ(o))) for o in range(4))
fineQ = half ** 72140
@table(4, 10, 69 * nQ)
def CQ(o: Nat, l: Nat, i: Nat) -> Real:
    return fineQ * nearest(rawQ(o, l, i) / fineQ) if l + 1 == 10 else 0 if PQ(o, l, 136, i // 69) == 0 else unit(l) * refine(rawQ(o, l, i) / unit(l), rawQ(o, l + 1, i) / unit(l))
@table(4, 10, 69 * nQ)
def SQ(o: Nat, l: Nat, i: Nat) -> Real:
    return CQ(o, l, i) if l == 0 else rawQ(o, l - 1, i) - CQ(o, l - 1, i) + CQ(o, l, i)
def lastdSQ(o: Nat, l: Nat, i: Nat) -> Nat:
    return 0 if i == 0 else lastdSQ(o, l, i - 1) if SQ(o, l, i - 1) == 0 else i
@table(4, 10)
def dSQ(o: Nat, l: Nat) -> Nat:
    return lastdSQ(o, l, 69 * nQ)
@table(4)
def cutQ(o: Nat) -> Real:
    return sum(abs(rawQ(o, 10 - 1, i) - CQ(o, 10 - 1, i)) for i in range(69 * nQ))
errQ = 1.01 * (lostQ + sum(cutQ(o) for o in range(4)))
assert all(lostQ + cutQ(o) <= errQ and all(dSQ(o, l) <= 69 * nQ and all(SQ(o, l, dSQ(o, l) + i) == 0 for i in range(69 * nQ - dSQ(o, l))) for l in range(10)) for o in range(4))
# ---- Layer 3: the coefficients G1, G2, D4 and F of the certificate's equation.
def selXG(c: Nat) -> Nat:
    return 3 if c == 0 else 4 if c == 1 else 9
def XG(c: Nat, l: Nat, i: Nat) -> Real:
    return SQ(selXG(c) // 3, l, i) if selXG(c) % 3 == 0 else (i + 1) * SQ(selXG(c) // 3, l, i + 1) if selXG(c) % 3 == 1 else (i + 1) * ((i + 1 + 1) * SQ(selXG(c) // 3, l, i + 1 + 1))
def dXG(c: Nat, l: Nat) -> Nat:
    return dSQ(selXG(c) // 3, l) - selXG(c) % 3
def selYG(c: Nat) -> Nat:
    return 6 if c == 0 else 2 if c == 1 else 1 if c == 2 else 0 if c == 3 else 3
def YG(c: Nat, l: Nat, i: Nat) -> Real:
    return SQ(selYG(c) // 3, l, i) if selYG(c) % 3 == 0 else (i + 1) * SQ(selYG(c) // 3, l, i + 1) if selYG(c) % 3 == 1 else (i + 1) * ((i + 1 + 1) * SQ(selYG(c) // 3, l, i + 1 + 1))
def dYG(c: Nat, l: Nat) -> Nat:
    return dSQ(selYG(c) // 3, l) - selYG(c) % 3
def ntG(o: Nat) -> Nat:
    return 1 if o == 0 else 2 if o == 1 else 1 if o == 2 else 4
def iaG(o: Nat, u: Nat) -> Nat:
    return (0) if o == 0 else (0 if u == 0 else 1) if o == 1 else (0) if o == 2 else (0 if u == 0 else 0 if u == 1 else 1 if u == 2 else 2)
def ibG(o: Nat, u: Nat) -> Nat:
    return (3) if o == 0 else (2 if u == 0 else 3) if o == 1 else (4) if o == 2 else (0 if u == 0 else 1 if u == 1 else 2 if u == 2 else 3)
def coG(o: Nat, u: Nat) -> Real:
    return (2) if o == 0 else (1 if u == 0 else -1) if o == 1 else (6 * rr) if o == 2 else (2 if u == 0 else -2 if u == 1 else 1 if u == 2 else 2)
mulG = real(2) ** 2
@table(3, 10)
def wXG(c: Nat, l: Nat) -> Nat:
    return 0 if dXG(c, l) == 0 else (dXG(c, l) + 2 * 69 - 2) // 69
@table(5, 10)
def wYG(c: Nat, l: Nat) -> Nat:
    return (dYG(c, l) + 69 - 1) // 69
def mXG(j: Nat) -> Nat:
    return 0 if j == 0 else max(mXG(j - 1), wXG((j - 1) // 10, (j - 1) % 10))
@table(3, 10, 137, mXG(30))
def EXG(c: Nat, l: Nat, e: Nat, w: Nat) -> Real:
    return sum(tW(e, j) * (XG(c, l, 69 * w + j + 1 - 69) if 69 <= 69 * w + j + 1 and 69 * w + j + 1 - 69 < dXG(c, l) else 0) for j in range(137))
def needG(o: Nat, u: Nat, j: Nat, i: Nat) -> Nat:
    return wXG(iaG(o, u), i) + wYG(ibG(o, u), j) - 1 if u < ntG(o) and j + i < 10 else 0
@table(1600)
def mostG(j: Nat) -> Nat:
    return max(0 if j == 0 else mostG(j - 1), needG(j // 400, j // 100 % 4, j // 10 % 10, j % 10))
nG = 0 if zero() == 1 else mostG(1599)
def mYG(j: Nat) -> Nat:
    return 0 if j == 0 else max(mYG(j - 1), wYG((j - 1) // 10, (j - 1) % 10))
@table(5, 10, 137, mYG(50))
def EYG(c: Nat, l: Nat, e: Nat, w: Nat) -> Real:
    return sum(tB(e, b) * (YG(c, l, 69 * w + b) if 69 * w + b < dYG(c, l) else 0) for b in range(69))
@table(4, 10, 137, nG)
def PG(o: Nat, l: Nat, e: Nat, i: Nat) -> Real:
    return sum(coG(o, u) * sum(sum(EXG(iaG(o, u), l - j, e, w) * EYG(ibG(o, u), j, e, i - w) if w <= i and i - w < wYG(ibG(o, u), j) else 0 for w in range(wXG(iaG(o, u), l - j))) if j <= l and l - j < 10 else 0 for j in range(10)) for u in range(ntG(o)))
def rawG(o: Nat, l: Nat, i: Nat) -> Real:
    return sum(tA(e, i % 69) * PG(o, l, e, i // 69) for e in range(137)) / tsc * mulG
@table(3, 10)
def nXG(c: Nat, l: Nat) -> Real:
    return sum(abs(XG(c, l, i)) for i in range(dXG(c, l)))
@table(5, 10)
def nYG(c: Nat, l: Nat) -> Real:
    return sum(abs(YG(c, l, i)) for i in range(dYG(c, l)))
@table(4)
def dropG(o: Nat) -> Real:
    return abs(mulG) * sum(abs(coG(o, u)) * ((4294967296 * errQ) * (sum(nYG(ibG(o, u), j) for j in range(10)) + (4294967296 * errQ)) + sum(nXG(iaG(o, u), i) for i in range(10)) * (4294967296 * errQ) + sum(nXG(iaG(o, u), i) * nYG(ibG(o, u), j) if 10 <= j + i else 0 for j in range(10) for i in range(10))) for u in range(ntG(o)))
lostG = unit(9) + 1.01 * sum(dropG(o) for o in range(4))
assert all(dropG(o) <= lostG and all(iaG(o, u) < 3 and ibG(o, u) < 5 and all(10 <= j + i or wXG(iaG(o, u), i) + wYG(ibG(o, u), j) <= nG + 1 for j in range(10) for i in range(10)) for u in range(ntG(o))) for o in range(4))
fineG = half ** 72140
@table(4, 10, 69 * nG)
def CG(o: Nat, l: Nat, i: Nat) -> Real:
    return fineG * nearest(rawG(o, l, i) / fineG) if l + 1 == 10 else 0 if PG(o, l, 136, i // 69) == 0 else unit(l) * refine(rawG(o, l, i) / unit(l), rawG(o, l + 1, i) / unit(l))
@table(4, 10, 69 * nG)
def SG(o: Nat, l: Nat, i: Nat) -> Real:
    return CG(o, l, i) if l == 0 else rawG(o, l - 1, i) - CG(o, l - 1, i) + CG(o, l, i)
def lastdSG(o: Nat, l: Nat, i: Nat) -> Nat:
    return 0 if i == 0 else lastdSG(o, l, i - 1) if SG(o, l, i - 1) == 0 else i
@table(4, 10)
def dSG(o: Nat, l: Nat) -> Nat:
    return lastdSG(o, l, 69 * nG)
@table(4)
def cutG(o: Nat) -> Real:
    return sum(abs(rawG(o, 10 - 1, i) - CG(o, 10 - 1, i)) for i in range(69 * nG))
errG = 1.01 * (lostG + sum(cutG(o) for o in range(4)))
assert all(lostG + cutG(o) <= errG and all(dSG(o, l) <= 69 * nG and all(SG(o, l, dSG(o, l) + i) == 0 for i in range(69 * nG - dSG(o, l))) for l in range(10)) for o in range(4))
# The squared group velocity is positive at the centre of the disc, and negative at its two ends.
edge = 1 - 1 / 16384
def speed(t: Real) -> Real:
    return sum(SQ(0, l, i) * t ** i for l in range(limbs) for i in range(dSQ(0, l)))
assert speed(-edge) + errQ < 0 and errQ < speed(0) and speed(edge) + errQ < 0
# ---- The certificate h solves G1 h' + G2 h + Omega D4 - F = 0. It is too large to store, so it is rebuilt
# limb by limb by long division, and the data only steer the last bits. The proof uses just the residual.
def dh(l: Nat) -> Nat:
    return (3571 if l == 0 else 7142 if l == 1 else 10712 if l == 2 else 14283 if l == 3 else 17854 if l == 4 else 21424 if l == 5 else 24995 if l == 6 else 28566 if l == 7 else 32136 if l == 8 else 35707) + zero()
def dYH(c: Nat, l: Nat) -> Nat:
    return dh(l) - 1 if c == 0 else dh(l) if c == 1 else 1
def top(c: Nat, i: Nat) -> Real:
    return SG(c, 0, i) if i < dSG(c, 0) else 0
lead = top(0, 0) * real(2) ** 2
reach = max(dSG(0, 0), dSG(1, 0))
@table(35707)
def recip(i: Nat) -> Real:
    x = real(2) ** 40 / (lead * (i + 1))
    y = whole(x)
    return (y + (whole((x - y) * base) - 1) / base) / real(2) ** 40
@table(520)
def radix(i: Nat) -> Real:
    return real(2) ** (62 * i) / real(2) ** 62
def divide(x: Real, g: Real, y: Real, i: Nat) -> Real:
    z = whole(x) * y
    return z * radix(0) if i == 0 else z * radix(i) + nearest(divide((x - z * g) * radix(2), g, y, i - 1)) if i == 3 else z * radix(i) + divide((x - z * g) * radix(2), g, y, i - 1)
def quotient(x: Real, i: Nat) -> Real:
    j = 64 * wordcount(abs(x), 0, 256) // 62 + 3
    z = divide(abs(x) / radix(j), lead * (i + 1), recip(i), j)
    return -z if x < 0 else z
def cvs0(j: Nat, u: Nat, l: Nat, e: Nat, i: Nat) -> Real:
    return 0
def done0(i: Nat) -> Real:
    return 0
def ntH(o: Nat) -> Nat:
    return 4
def iaH(o: Nat, u: Nat) -> Nat:
    return u
def ibH(o: Nat, u: Nat) -> Nat:
    return u
def coH(o: Nat, u: Nat) -> Real:
    return 1
mulH = real(2) ** 0
@table(4, 10)
def wXH(c: Nat, l: Nat) -> Nat:
    return 0 if dSG(c, l) == 0 else (dSG(c, l) + 2 * 69 - 2) // 69
@table(4, 10)
def wYH(c: Nat, l: Nat) -> Nat:
    return (dYH(c, l) + 69 - 1) // 69
def mXH(j: Nat) -> Nat:
    return 0 if j == 0 else max(mXH(j - 1), wXH((j - 1) // 10, (j - 1) % 10))
@table(4, 10, 137, mXH(40))
def EXH(c: Nat, l: Nat, e: Nat, w: Nat) -> Real:
    return sum(tW(e, j) * (SG(c, l, 69 * w + j + 1 - 69) if 69 <= 69 * w + j + 1 and 69 * w + j + 1 - 69 < dSG(c, l) else 0) for j in range(137))
def needH(o: Nat, u: Nat, j: Nat, i: Nat) -> Nat:
    return wXH(iaH(o, u), i) + wYH(ibH(o, u), j) - 1 if u < ntH(o) and j + i < 10 else 0
@table(400)
def mostH(j: Nat) -> Nat:
    return max(0 if j == 0 else mostH(j - 1), needH(j // 400, j // 100 % 4, j // 10 % 10, j % 10))
nH = 0 if zero() == 1 else mostH(399)
def hint0(i: Nat, j: Nat) -> Nat: ...
Om0 = real(199043764162267052561589…(2172 characters)) / real(2) ** 7214
@table(137, nH)
def off0(e: Nat, i: Nat) -> Real:
    return sum(cvs0(j, u, 0 - j, e, i) for u in range(4) for j in range(0))
@table(3571)
def pre0(i: Nat) -> Real:
    return done0(i) + sum(tA(e, i % 69) * off0(e, i // 69) for e in range(137)) / tsc + top(2, i) * Om0 - top(3, i)
def steer0(x: Real, i: Nat) -> Real:
    y = unit(0) * sum(hint0(i, j) * basepow(j) for j in range(2))
    z = unit(0) * basepow(2)
    return y - z * quotient((x + i * y * top(0, 0)) / (z * half ** 2), i - 1)
@table(3571)
def h0(i: Nat) -> Real:
    return (-335558252824926577293189…(2172 characters)) * unit(0) if i == 0 else steer0(pre0(i - 1) + sum(((i - 1 - j) * SG(0, 0, j + 1) + SG(1, 0, j)) * h0(i - 1 - j) for j in range(min(i, reach))), i)
def Yh0(c: Nat, i: Nat) -> Real:
    return (i + 1) * h0(i + 1) if c == 0 else h0(i) if c == 1 else Om0 if c == 2 else -1
@table(4, 137, 52)
def Eh0(c: Nat, e: Nat, w: Nat) -> Real:
    return sum(tB(e, b) * (Yh0(c, 69 * w + b) if 69 * w + b < dYH(c, 0) else 0) for b in range(69))
def cvh0(u: Nat, l: Nat, e: Nat, i: Nat) -> Real:
    return sum(EXH(u, l, e, w) * Eh0(u, e, i - w) if w <= i and i - w < wYH(u, 0) else 0 for w in range(wXH(u, l)))
def cvs1(j: Nat, u: Nat, l: Nat, e: Nat, i: Nat) -> Real:
    return cvh0(u, l, e, i) if j == 0 else cvs0(j, u, l, e, i)
@table(137, nH)
def Ph0(e: Nat, i: Nat) -> Real:
    return off0(e, i) + sum(cvh0(u, 0, e, i) for u in range(4))
def done1(i: Nat) -> Real:
    return done0(i) + sum(tA(e, i % 69) * Ph0(e, i // 69) for e in range(137)) / tsc
# Left out here: 5 repetitive lines, which define hint1, off1.

@table(7142)
def pre1(i: Nat) -> Real:
    return done1(i) + sum(tA(e, i % 69) * off1(e, i // 69) for e in range(137)) / tsc + top(2, i) * Om1
# Left out here: 7 repetitive lines, which define steer1, h1.

def Yh1(c: Nat, i: Nat) -> Real:
    return (i + 1) * h1(i + 1) if c == 0 else h1(i) if c == 1 else Om1 if c == 2 else 0
# Left out here: 42 repetitive lines, which define Eh1, cvh1, cvs2, Ph1, done2, hint2, off2, pre2, steer2, h2, Yh2, Eh2 and more.

Om3 = (-129914737980989791359486…(2172 characters)) / real(2) ** 28856
# Left out here: 201 repetitive lines, which define off3, pre3, steer3, h3, Yh3, Eh3, cvh3, cvs4, Ph3, done4, hint4, off4 and more.

def YH(c: Nat, l: Nat, i: Nat) -> Real:
    return Yh0(c, i) if l == 0 else Yh1(c, i) if l == 1 else Yh2(c, i) if l == 2 else Yh3(c, i) if l == 3 else Yh4(c, i) if l == 4 else Yh5(c, i) if l == 5 else Yh6(c, i) if l == 6 else Yh7(c, i) if l == 7 else Yh8(c, i) if l == 8 else Yh9(c, i)
def PH(o: Nat, l: Nat, e: Nat, i: Nat) -> Real:
    return Ph0(e, i) if l == 0 else Ph1(e, i) if l == 1 else Ph2(e, i) if l == 2 else Ph3(e, i) if l == 3 else Ph4(e, i) if l == 4 else Ph5(e, i) if l == 5 else Ph6(e, i) if l == 6 else Ph7(e, i) if l == 7 else Ph8(e, i) if l == 8 else Ph9(e, i)
def rawH(o: Nat, l: Nat, i: Nat) -> Real:
    return sum(tA(e, i % 69) * PH(o, l, e, i // 69) for e in range(137)) / tsc * mulH
@table(4, 10)
def nXH(c: Nat, l: Nat) -> Real:
    return sum(abs(SG(c, l, i)) for i in range(dSG(c, l)))
@table(4, 10)
def nYH(c: Nat, l: Nat) -> Real:
    return sum(abs(YH(c, l, i)) for i in range(dYH(c, l)))
@table(1)
def dropH(o: Nat) -> Real:
    return abs(mulH) * sum(abs(coH(o, u)) * (errG * (sum(nYH(ibH(o, u), j) for j in range(10)) + 0) + sum(nXH(iaH(o, u), i) for i in range(10)) * 0 + sum(nXH(iaH(o, u), i) * nYH(ibH(o, u), j) if 10 <= j + i else 0 for j in range(10) for i in range(10))) for u in range(ntH(o)))
lostH = unit(9) + 1.01 * sum(dropH(o) for o in range(1))
assert all(dropH(o) <= lostH and all(iaH(o, u) < 4 and ibH(o, u) < 4 and all(10 <= j + i or wXH(iaH(o, u), i) + wYH(ibH(o, u), j) <= nH + 1 for j in range(10) for i in range(10)) for u in range(ntH(o))) for o in range(1))
residual = sum(abs(sum(rawH(0, l, i) for l in range(limbs))) for i in range(69 * nH))
weight = invD ** 4 / (6 * rr * mulG * mulQ ** 2)
total = (residual + lostH) * weight + (tame ** 29 * defect + defect)
shown1 = show(residual)
shown2 = show(lostH)
shown3 = show(weight)
shown4 = show(tame ** 29 * defect + defect)
assert show(total) <= 73746 / real(2) ** 71759
```

The certificate's arrays, by value or by size: zero = 0; toomx: 137; toomy: 137; toomword: 18769 × 17; toomsign: 18769; superpart: 141 × 3; pos: 10241; gword3: 1280 × 1; gtwo3: 1280; gword4: 640 × 1; gtwo4: 640; gword5: 320 × 1; gtwo5: 320; gword6: 160 × 1; gtwo6: 160; gword7: 80 × 2; gtwo7: 80; gword8: 40 × 3; gtwo8: 40; gword9: 20 × 6; gtwo9 = [2, 2, 2, 2, 2, 2, 2, 2, 2, 2, 2, 2, 2, 2, 2, 2, 2, 2, 2, 2]; gword10: 10 × 11; gtwo10 = [11874, 12359, 12497, 12631, 12690, 12754, 12783, 12818, 12885, 12867]; inverse = [-47.168509499188474, -18.087672093649523]; hint0: 3571 × 2; hint1: 7142 × 2; hint2: 10712 × 2; hint3: 14283 × 2; hint4: 17854 × 2; hint5: 21424 × 2; hint6: 24995 × 2; hint7: 28566 × 2; hint8: 32136 × 2; hint9: 35707 × 4.

The calls to `show` printed:

```text
[2151.966622099058946012197 +/- 3.19e-22]
[4.018264559432018240031794e-21694 +/- 4.77e-21719]
[4.128232205846987675479262e-21694 +/- 1.64e-21719]
[2.969372291785793319928197e-21610 +/- 3.78e-21635]
[240.9346905661515931864992 +/- 4.80e-23]
[1.804134555042851293666679e-21597 +/- 4.18e-21622]
[1.804134555114393773096391e-21597 +/- 1.31e-21622]
```

## Proof

Comments that start with `-->` or `/->` are Lean's own output: what is new in the first goal and its hypotheses before the next tactic, apart from very long entries. In them, … is a subterm that hasn't changed since that goal or hypothesis was last shown.

```lean
noncomputable section
namespace Wan
open MeasureTheory Set Filter Topology Function
open scoped ContDiff Real ComplexConjugate

/-! ## Calculus with a parameter -/

lemma hasDerivAt_intg {F F' : ℝ → ℝ → ℂ} (hF : Continuous (uncurry F)) (hF' : Continuous (uncurry F'))
    (h : ∀ k x, HasDerivAt (fun k => F k x) (F' k x) k) (a b k : ℝ) :
    HasDerivAt (fun k => ∫ x in a..b, F k x) (∫ x in a..b, F' k x) k := by
  obtain ⟨C, hC⟩ := ((isCompact_closedBall k 1).prod (isCompact_uIcc (a := a) (b := b))).exists_bound_of_continuousOn hF'.continuousOn
  --> C : ℝ;  hC : ∀ x ∈ Metric.closedBall k 1 ×ˢ uIcc a b, ‖uncurry F' x‖ ≤ C
  refine (intervalIntegral.hasDerivAt_integral_of_dominated_loc_of_deriv_le (bound := fun _ => C)
    (Metric.closedBall_mem_nhds k one_pos) (.of_forall fun k => (hF.uncurry_left k).aestronglyMeasurable)
    ((hF.uncurry_left k).intervalIntegrable _ _) (hF'.uncurry_left k).aestronglyMeasurable
    (.of_forall fun t ht x hx => hC (x, t) ⟨hx, uIoc_subset_uIcc ht⟩) intervalIntegrable_const
    (.of_forall fun t _ x _ => h x t)).2

lemma contDiff_intg {H : Type} [NormedAddCommGroup H] [NormedSpace ℝ H] [ProperSpace H] (a b : ℝ) (n : ℕ) :
    ∀ {G : Type} [NormedAddCommGroup G] [NormedSpace ℝ G] {F : H → ℝ → G},
    ContDiff ℝ n (uncurry F) → ContDiff ℝ n fun k => ∫ x in a..b, F k x := by
  induction n with
  | zero =>
    --> ⊢ ∀ {G : Type} [inst : NormedAddCommGroup G] [inst_1 : NormedSpace ℝ G] {F : H → ℝ → G}, ContDiff ℝ (↑0) (uncurry F) → ContDiff ℝ ↑0 fun k => ∫ (x : ℝ) in a..b, F k x
    intro G _ _ F h
    --> G : Type;  F : H → ℝ → G;  h : ContDiff ℝ (↑0) (uncurry F)
    simp only [Nat.cast_zero, contDiff_zero] at h ⊢
    --> h : Continuous[PseudoMetricSpace.toUniformSpace.toTopologicalSpace, PseudoMetricSpace.toUniformSpace.toTopologicalSpace] (uncurry F)
    --> ⊢ Continuous[PseudoMetricSpace.toUniformSpace.toTopologicalSpace, PseudoMetricSpace.toUniformSpace.toTopologicalSpace] fun k => ∫ (x : ℝ) in a..b, F k x
    exact intervalIntegral.continuous_parametric_intervalIntegral_of_continuous' h a b
  | succ n ih =>
    --> ih : ∀ {G : Type} [inst : NormedAddCommGroup G] [inst_1 : NormedSpace ℝ G] {F : H → ℝ → G}, ContDiff ℝ (↑n) (uncurry F) → ContDiff ℝ ↑n fun k => ∫ (x : ℝ) in a..b, F k x
    --> ⊢ ∀ {G : Type} [inst : NormedAddCommGroup G] [inst_1 : NormedSpace ℝ G] {F : H → ℝ → G}, ContDiff ℝ (↑(n + 1)) (uncurry F) → ContDiff ℝ ↑(n + 1) fun k => ∫ (x : ℝ) in a..b, F k x
    intro G _ _ F h
    --> G : Type;  F : H → ℝ → G;  h : ContDiff ℝ (↑(n + 1)) (uncurry F)
    have hF := h.continuous
    --> hF : Continuous[PseudoMetricSpace.toUniformSpace.toTopologicalSpace, PseudoMetricSpace.toUniformSpace.toTopologicalSpace] (uncurry F)
    have h1 : ContDiff ℝ n (uncurry fun k x => fderiv ℝ (fun k => F k x) k) := by
      refine ContDiff.fderiv (m := (n + 1 : ℕ)) (f := fun (p : H × ℝ) k => F k p.2) ?_ contDiff_fst (by simp)
      --> ⊢ ContDiff ℝ (↑(n + 1)) (uncurry fun p k => F k p.2)
      exact h.comp (contDiff_snd.prodMk (contDiff_snd.comp contDiff_fst))
    have hF' := h1.continuous
    --> hF' : Continuous[PseudoMetricSpace.toUniformSpace.toTopologicalSpace, _] (uncurry fun k x => fderiv ℝ (fun k => F k x) k)
    rw [Nat.cast_succ, contDiff_succ_iff_hasFDerivAt]
    --> ⊢ ∃ f', ContDiff ℝ (↑n) f' ∧ ∀ (x : H), HasFDerivAt (fun k => ∫ (x : ℝ) in a..b, F k x) (f' x) x
    refine ⟨_, ih h1, fun k => ?_⟩
    --> k : H
    --> ⊢ HasFDerivAt (fun k => ∫ (x : ℝ) in a..b, F k x) (∫ (x : ℝ) in a..b, fderiv ℝ (fun k => F k x) k) k
    obtain ⟨C, hC⟩ := ((isCompact_closedBall k 1).prod (isCompact_uIcc (a := a) (b := b))).exists_bound_of_continuousOn hF'.continuousOn
    --> C : ℝ
    --> hC : ∀ x ∈ Metric.closedBall k 1 ×ˢ uIcc a b, ‖uncurry (fun k x => fderiv ℝ (fun k => F k x) k) x‖ ≤ C
    refine intervalIntegral.hasFDerivAt_integral_of_dominated_of_fderiv_le (bound := fun _ => C)
      (F' := fun k x => fderiv ℝ (fun k => F k x) k)
      (Metric.closedBall_mem_nhds k one_pos) (.of_forall fun k => (hF.uncurry_left k).aestronglyMeasurable)
      ((hF.uncurry_left k).intervalIntegrable _ _) (hF'.uncurry_left k).aestronglyMeasurable
      (.of_forall fun t ht x hx => hC (x, t) ⟨hx, uIoc_subset_uIcc ht⟩) intervalIntegrable_const
      (.of_forall fun t _ x _ => ?_)
    --> t : ℝ;  x✝¹ : t ∈ uIoc a b;  x : H;  x✝ : x ∈ Metric.closedBall k 1
    --> ⊢ HasFDerivAt (fun x => F x t) (fderiv ℝ (fun k => F k t) x) x
    exact (((h.differentiable (by simp)).comp (differentiable_id.prodMk (differentiable_const t))) x).hasFDerivAt

lemma contDiff_prim {n : ℕ} {F : ℂ → ℝ → ℂ} (h : ContDiff ℝ n (uncurry F)) :
    ContDiff ℝ n fun p : ℂ × ℝ => ∫ x in 0..p.2, F p.1 x := by
  have : ContDiff ℝ n fun p : ℂ × ℝ => p.2 • ∫ x in (0:ℝ)..1, F p.1 (p.2 * x) := by
    refine contDiff_snd.smul (contDiff_intg 0 1 n ?_)
    --> ⊢ ContDiff ℝ (↑n) (uncurry fun p x => F p.1 (p.2 * x))
    exact h.comp (f := fun q : (ℂ × ℝ) × ℝ => (q.1.1, q.1.2 * q.2)) (by fun_prop)
  convert this using 2
  --> x✝ : ℂ × ℝ  ⊢ ∫ (x : ℝ) in 0..x✝.2, F x✝.1 x = x✝.2 • ∫ (x : ℝ) in 0..1, F x✝.1 (x✝.2 * x)
  rw [intervalIntegral.smul_integral_comp_mul_left]; /-> ⊢ ∫ (x : ℝ) in 0..x✝.2, F x✝.1 x = ∫ (x : ℝ) in x✝.2 * 0..x✝.2 * 1, F x✝.1 x -/ simp

lemma contDiff_partials {n : ℕ} {f g h : ℂ → ℝ → ℂ} (hg : ∀ E x, HasDerivAt (f · x) (g E x) E)
    (hh : ∀ E x, HasDerivAt (f E) (h E x) x) (cg : ContDiff ℝ n (uncurry g)) (ch : ContDiff ℝ n (uncurry h)) :
    ContDiff ℝ (n + 1 : ℕ) (uncurry f) := by
  rw [Nat.cast_succ, contDiff_succ_iff_hasFDerivAt]
  --> ⊢ ∃ f', ContDiff ℝ (↑n) f' ∧ ∀ (x : ℂ × ℝ), HasFDerivAt (uncurry f) (f' x) x
  refine ⟨fun p => (g p.1 p.2 • ContinuousLinearMap.id ℝ ℂ).coprod (h p.1 p.2 • Complex.ofRealCLM), ?_, fun p => ?_⟩
  --> ⊢ ContDiff ℝ ↑n fun p => (g p.1 p.2 • ContinuousLinearMap.id ℝ ℂ).coprod (h p.1 p.2 • Complex.ofRealCLM)
  · rw [contDiff_clm_apply_iff]
    --> ⊢ ∀ (y : ℂ × ℝ), ContDiff ℝ ↑n fun x => ((g x.1 x.2 • ContinuousLinearMap.id ℝ ℂ).coprod (h x.1 x.2 • Complex.ofRealCLM)) y
    intro y
    --> y : ℂ × ℝ
    exact (cg.mul contDiff_const).add (ch.mul contDiff_const)
  --> p : ℂ × ℝ
  --> ⊢ HasFDerivAt (uncurry f) ((fun p => (g p.1 p.2 • ContinuousLinearMap.id ℝ ℂ).coprod (h p.1 p.2 • Complex.ofRealCLM)) p) p
  · refine (hasStrictFDerivAt_uncurry_coprod (f := f) (f₁ := fun E x => g E x • ContinuousLinearMap.id ℝ ℂ)
      (f₂ := fun E x => h E x • Complex.ofRealCLM) (.of_forall fun v => ?_) (.of_forall fun v => ?_)
      (cg.continuous.smul continuous_const).continuousAt (ch.continuous.smul continuous_const).continuousAt).hasFDerivAt
    --> v : ℂ × ℝ  ⊢ HasFDerivAt (fun x => f x v.2) ((↿fun E x => g E x • ContinuousLinearMap.id ℝ ℂ) v) v.1
    · exact (hg v.1 v.2).complexToReal_fderiv
    --> v : ℂ × ℝ  ⊢ HasFDerivAt (fun x => f v.1 x) ((↿fun E x => h E x • Complex.ofRealCLM) v) v.2
    · refine (hh v.1 v.2).hasFDerivAt.congr_fderiv ?_
      --> ⊢ ContinuousLinearMap.toSpanSingleton ℝ (h v.1 v.2) = (↿fun E x => h E x • Complex.ofRealCLM) v
      ext; /-> ⊢ (ContinuousLinearMap.toSpanSingleton ℝ (h v.1 v.2)) 1 = ((↿fun E x => h E x • Complex.ofRealCLM) v) 1 -/ simp [HasUncurry.uncurry]

lemma const_of_deriv {f : ℝ → ℂ} (h : ∀ x, HasDerivAt f 0 x) (x y : ℝ) : f x = f y :=
  is_const_of_deriv_eq_zero (fun x => (h x).differentiableAt) (fun x => (h x).deriv) x y

lemma cont_of {G : Type} [NormedAddCommGroup G] [NormedSpace ℝ G] {f g : ℝ → G} (h : ∀ x, HasDerivAt f (g x) x) : Continuous f :=
  continuous_iff_continuousAt.2 fun x => (h x).continuousAt

lemma ftc {G : Type} [NormedAddCommGroup G] [NormedSpace ℝ G] [CompleteSpace G] {f g : ℝ → G}
    (h : ∀ x, HasDerivAt f (g x) x) (hg : Continuous g) (a b : ℝ) :
    ∫ x in a..b, g x = f b - f a :=
  intervalIntegral.integral_eq_sub_of_hasDerivAt (fun x _ => h x) (hg.intervalIntegrable _ _)

/-! ## Hill's equation -/

/-- `y'' = W y`. -/
def Sol (W y y' : ℝ → ℂ) : Prop := ∀ x, HasDerivAt y (y' x) x ∧ HasDerivAt y' (W x * y x) x

section
variable {W W2 y y' z z' c c' s s' : ℝ → ℂ}
lemma Sol.c0 (h : Sol W y y') : Continuous y := cont_of fun x => (h x).1
lemma Sol.c1 (h : Sol W y y') : Continuous y' := cont_of fun x => (h x).2

lemma Sol.dw (h : Sol W y y') (g : Sol W2 z z') (x : ℝ) :
    HasDerivAt (fun x => y x * z' x - y' x * z x) ((W2 x - W x) * (y x * z x)) x :=
  (((h x).1.fun_mul (g x).2).fun_sub ((h x).2.fun_mul (g x).1)).congr_deriv (by ring)

lemma Sol.wr (h : Sol W y y') (g : Sol W z z') (x : ℝ) :
    y x * z' x - y' x * z x = y 0 * z' 0 - y' 0 * z 0 :=
  const_of_deriv (fun x => (h.dw g x).congr_deriv (by ring)) x 0

lemma Sol.refl (h : Sol W y y') (a : ℝ) (hW : ∀ x, W (a - x) = W x) :
    Sol W (fun x => y (a - x)) (fun x => - y' (a - x)) := fun x =>
  ⟨(h _).1.comp_const_sub a x, ((h _).2.comp_const_sub a x).fun_neg.congr_deriv (by simp [hW])⟩
end

lemma picard {V : ℝ → ℝ} (hV : Continuous V) {B : ℝ} (hB : ∀ x, |V x| ≤ B) (v : ℂ × ℂ) :
    ∃ y y' : ℂ → ℝ → ℂ, Continuous (uncurry y) ∧ Continuous (uncurry y') ∧
      (∀ E, Sol (fun x => V x - E) (y E) (y' E)) ∧ (∀ E, y E 0 = v.1) ∧ ∀ E, y' E 0 = v.2 := by
  have B0 : 0 ≤ B := (abs_nonneg _).trans (hB 0)
  let A : ℂ → ℝ → ℂ × ℂ → ℂ × ℂ := fun E x p => (p.2, (V x - E) * p.1)
  have hA : ∀ E x p, ‖A E x p‖ ≤ (1 + B + ‖E‖) * ‖p‖ := by
    intro E x p
    --> E : ℂ;  x : ℝ;  p : ℂ × ℂ
    refine max_le ?_ ?_
    --> ⊢ ‖(A E x p).1‖ ≤ (1 + B + ‖E‖) * ‖p‖
    · exact (norm_snd_le p).trans (le_mul_of_one_le_left (norm_nonneg _) (by linarith [norm_nonneg E]))
    --> ⊢ ‖(A E x p).2‖ ≤ (1 + B + ‖E‖) * ‖p‖
    · simp only [A, norm_mul]
      --> ⊢ ‖↑(V x) - E‖ * ‖p.1‖ ≤ (1 + B + ‖E‖) * ‖p‖
      gcongr
      --> ⊢ ‖↑(V x) - E‖ ≤ 1 + B + ‖E‖
      · refine (norm_sub_le _ _).trans ?_
        --> ⊢ ‖↑(V x)‖ + ‖E‖ ≤ 1 + B + ‖E‖
        have := hB x; simp; /-> this : |V x| ≤ B  ⊢ |V x| ≤ 1 + B -/ linarith
      --> ⊢ ‖p.1‖ ≤ ‖p‖
      · exact norm_fst_le p
  have cA : ∀ f : ℂ → ℝ → ℂ × ℂ, Continuous (uncurry f) → Continuous (uncurry fun E x => A E x (f E x)) := by
    intro f hf; simp only [A]; /-> f : ℂ → ℝ → ℂ × ℂ;  hf : Continuous (uncurry f)  ⊢ Continuous (uncurry fun E x => ((f E x).2, (↑(V x) - E) * (f E x).1)) -/ fun_prop
  obtain ⟨u, u0, us⟩ : ∃ u : ℕ → ℂ → ℝ → ℂ × ℂ, u 0 = (fun _ _ => v) ∧
      ∀ n, u (n + 1) = fun E x => ∫ t in 0..x, A E t (u n E t) :=
    ⟨fun n => Nat.rec (fun _ _ => v) (fun _ f E x => ∫ t in 0..x, A E t (f E t)) n, rfl, fun _ => rfl⟩
  --> u : ℕ → ℂ → ℝ → ℂ × ℂ;  u0 : u 0 = fun x x_1 => v
  --> us : ∀ (n : ℕ), u (n + 1) = fun E x => ∫ (t : ℝ) in 0..x, A E t (u n E t)
  have uc : ∀ n, Continuous (uncurry (u n)) := by
    intro n; induction n with
    --> ⊢ Continuous (uncurry (u 0))
    | zero => rw [u0]; /-> ⊢ Continuous (uncurry fun x x_1 => v) -/ exact continuous_const
    --> n : ℕ;  ih : Continuous (uncurry (u n))  ⊢ Continuous (uncurry (u (n + 1)))
    | succ n ih => rw [us]; /-> ⊢ Continuous (uncurry fun E x => ∫ (t : ℝ) in 0..x, A E t (u n E t)) -/ exact intervalIntegral.continuous_parametric_primitive_of_continuous (cA _ ih)
  have ub : ∀ n E x, ‖u n E x‖ ≤ ‖v‖ * (((1 + B + ‖E‖) * |x|) ^ n / n.factorial) := by
    intro n E; induction n with
    --> E : ℂ  ⊢ ∀ (x : ℝ), ‖u 0 E x‖ ≤ ‖v‖ * (((1 + B + ‖E‖) * |x|) ^ 0 / ↑(Nat.factorial 0))
    | zero => simp [u0]
    | succ n ih =>
      --> E : ℂ;  n : ℕ;  ih : ∀ (x : ℝ), ‖u n E x‖ ≤ ‖v‖ * (((1 + B + ‖E‖) * |x|) ^ n / ↑n.factorial)
      --> ⊢ ∀ (x : ℝ), ‖u (n + 1) E x‖ ≤ ‖v‖ * (((1 + B + ‖E‖) * |x|) ^ (n + 1) / ↑(n + 1).factorial)
      intro x
      --> x : ℝ
      rw [us]
      --> ⊢ ‖(fun E x => ∫ (t : ℝ) in 0..x, A E t (u n E t)) E x‖ ≤ …
      refine intervalIntegral.norm_integral_le_integral_norm_uIoc.trans ?_
      --> ⊢ ∫ (x : ℝ) in uIoc 0 x, ‖A E x (u n E x)‖ ∂volume ≤ …
      calc _ ≤ ∫ t in uIoc 0 x, (‖v‖ * (1 + B + ‖E‖) ^ (n + 1) / n.factorial) * |t - 0| ^ n := by
            refine integral_mono ((cA _ (uc n)).uncurry_left E).norm.integrableOn_uIoc (Continuous.integrableOn_uIoc (by fun_prop)) fun t => ?_
            --> t : ℝ  ⊢ ‖A E t (u n E t)‖ ≤ ‖v‖ * (1 + B + ‖E‖) ^ (n + 1) / ↑n.factorial * |t - 0| ^ n
            refine (hA _ _ _).trans ((mul_le_mul_of_nonneg_left (ih t) (by positivity)).trans (le_of_eq ?_))
            --> ⊢ (1 + B + ‖E‖) * (‖v‖ * (((1 + B + ‖E‖) * |t|) ^ n / ↑n.factorial)) = …
            simp only [sub_zero, mul_pow]; /-> ⊢ (1 + B + ‖E‖) * (‖v‖ * ((1 + B + ‖E‖) ^ n * |t| ^ n / ↑n.factorial)) = … * |t| ^ n -/ ring
        _ = _ := by
            rw [integral_const_mul, integral_pow_abs_sub_uIoc, Nat.factorial_succ]
            --> ⊢ … * (|x - 0| ^ (n + 1) / (↑n + 1)) = ‖v‖ * (((1 + B + ‖E‖) * |x|) ^ (n + 1) / ↑((n + 1) * n.factorial))
            simp only [sub_zero, mul_pow]; push_cast; /-> ⊢ … * (|x| ^ (n + 1) / (↑n + 1)) = ‖v‖ * ((1 + B + ‖E‖) ^ (n + 1) * |x| ^ (n + 1) / ((↑n + 1) * ↑n.factorial)) -/ field_simp
  have ub' : ∀ R n E x, ‖E‖ ≤ R → |x| ≤ R → ‖u n E x‖ ≤ ‖v‖ * (((1 + B + R) * R) ^ n / n.factorial) := by
    intro R n E x h1 h2
    --> R : ℝ;  n : ℕ;  E : ℂ;  x : ℝ;  h1 : ‖E‖ ≤ R;  h2 : |x| ≤ R
    have : 0 ≤ R := (abs_nonneg _).trans h2
    exact (ub n E x).trans (by gcongr)
  have sm : ∀ a : ℝ, Summable fun n : ℕ => ‖v‖ * (a ^ n / n.factorial) := fun a =>
    (Real.summable_pow_div_factorial a).mul_left _
  let Y : ℂ → ℝ → ℂ × ℂ := fun E x => ∑' n, u n E x
  have hs : ∀ E x, HasSum (fun n => u n E x) (Y E x) := fun E x =>
    (Summable.of_norm_bounded (sm _) (ub · E x)).hasSum
  have Yc : Continuous (uncurry Y) := by
    refine continuous_iff_continuousAt.2 fun p => ?_
    --> p : ℂ × ℝ  ⊢ ContinuousAt (uncurry Y) p
    refine (continuousOn_tsum (s := Metric.closedBall 0 (‖p‖ + 1)) (fun n => (uc n).continuousOn) (sm _) fun n q hq =>
      ub' (‖p‖ + 1) n q.1 q.2 ((norm_fst_le q).trans (by simpa using hq)) ((norm_snd_le q).trans (by simpa using hq))).continuousAt ?_
    --> ⊢ Metric.closedBall 0 (‖p‖ + 1) ∈ 𝓝 p
    exact Metric.closedBall_mem_nhds_of_mem (by simp)
  have Ye : ∀ E x, Y E x = v + ∫ t in 0..x, A E t (Y E t) := by
    intro E x
    --> E : ℂ;  x : ℝ
    have : HasSum (fun n => u (n + 1) E x) (∫ t in 0..x, A E t (Y E t)) := by
      simp only [us]
      --> ⊢ HasSum (fun n => ∫ (t : ℝ) in 0..x, A E t (u n E t)) (∫ (t : ℝ) in 0..x, A E t (Y E t))
      refine intervalIntegral.hasSum_integral_of_dominated_convergence
        (fun n _ => (1 + B + ‖E‖) * (‖v‖ * (((1 + B + max ‖E‖ |x|) * max ‖E‖ |x|) ^ n / n.factorial)))
        (fun n => ((cA _ (uc n)).uncurry_left E).aestronglyMeasurable) (fun n => .of_forall fun t ht => ?_)
        (.of_forall fun _ _ => (sm _).mul_left _) intervalIntegrable_const (.of_forall fun t _ => ?_)
      --> n : ℕ;  t : ℝ;  ht : t ∈ uIoc 0 x
      --> ⊢ ‖A E t (u n E t)‖ ≤ (1 + B + ‖E‖) * (‖v‖ * (((1 + B + max ‖E‖ |x|) * max ‖E‖ |x|) ^ n / ↑n.factorial))
      · refine (hA _ _ _).trans (mul_le_mul_of_nonneg_left (ub' _ _ _ _ (le_max_left _ _) (le_max_of_le_right ?_)) (by positivity))
        --> ⊢ |t| ≤ |x|
        simpa using abs_sub_left_of_mem_uIcc (uIoc_subset_uIcc ht)
      --> t : ℝ;  x✝ : t ∈ uIoc 0 x  ⊢ HasSum (fun n => A E t (u n E t)) (A E t (Y E t))
      · exact ((hs E t).mapL (ContinuousLinearMap.snd ℝ ℂ ℂ)).prodMk (((hs E t).mapL (ContinuousLinearMap.fst ℝ ℂ ℂ)).mul_left _)
    have h2 := HasSum.zero_add (f := fun n => u n E x) this
    --> h2 : HasSum (fun n => u n E x) (u 0 E x + ∫ (t : ℝ) in 0..x, A E t (Y E t))
    rw [u0] at h2
    --> h2 : HasSum (fun n => u n E x) ((fun x x_1 => v) E x + ∫ (t : ℝ) in 0..x, A E t (Y E t))
    exact (hs E x).unique h2
  clear_value Y
  have Yd : ∀ E x, HasDerivAt (Y E) (A E x (Y E x)) x := by
    intro E x
    --> E : ℂ;  x : ℝ
    refine ((((cA _ Yc).uncurry_left E).integral_hasStrictDerivAt 0 x).hasDerivAt.const_add v).congr_of_eventuallyEq (.of_forall (Ye E))
  refine ⟨fun E x => (Y E x).1, fun E x => (Y E x).2, Yc.fst, Yc.snd, fun E x => ⟨?_, ?_⟩, fun E => ?_, fun E => ?_⟩
  --> E : ℂ;  x : ℝ  ⊢ HasDerivAt ((fun E x => (Y E x).1) E) ((fun E x => (Y E x).2) E x) x
  · exact (ContinuousLinearMap.fst ℝ ℂ ℂ).hasFDerivAt.comp_hasDerivAt x (Yd E x)
  --> E : ℂ;  x : ℝ
  --> ⊢ HasDerivAt ((fun E x => (Y E x).2) E) ((fun x => ↑(V x) - E) x * (fun E x => (Y E x).1) E x) x
  · exact (ContinuousLinearMap.snd ℝ ℂ ℂ).hasFDerivAt.comp_hasDerivAt x (Yd E x)
  --> E : ℂ  ⊢ (fun E x => (Y E x).1) E 0 = v.1
  · simp [Ye E 0]
  --> E : ℂ  ⊢ (fun E x => (Y E x).2) E 0 = v.2
  · simp [Ye E 0]

/-- The two fundamental solutions, for every complex energy. -/
structure Fund (V : ℝ → ℝ) where
  (c c' s s' : ℂ → ℝ → ℂ)
  kc : Continuous (uncurry c)
  kc' : Continuous (uncurry c')
  ks : Continuous (uncurry s)
  ks' : Continuous (uncurry s')
  hc : ∀ E, Sol (fun x => V x - E) (c E) (c' E)
  hs : ∀ E, Sol (fun x => V x - E) (s E) (s' E)
  c0 : ∀ E, c E 0 = 1
  c1 : ∀ E, c' E 0 = 0
  s0 : ∀ E, s E 0 = 0
  s1 : ∀ E, s' E 0 = 1
  smV : ContDiff ℝ ∞ V
  even : ∀ x, V (-x) = V x
  symm : ∀ x, V (π - x) = V x

attribute [simp] Fund.c0 Fund.c1 Fund.s0 Fund.s1

lemma fund_exists : Nonempty (Fund potential) := by
  have sm : ContDiff ℝ ∞ potential := by unfold potential; /-> ⊢ ContDiff ℝ ∞ fun x => long * Real.sin x ^ 2 + short * Real.sin (2 * x) ^ 2 -/ fun_prop
  have hB : ∀ x, |potential x| ≤ |long| + |short| := fun x => by
    --> x : ℝ  ⊢ |potential x| ≤ |long| + |short|
    refine (abs_add_le _ _).trans (add_le_add ?_ ?_) <;>
    · rw [abs_mul]; exact mul_le_of_le_one_right (abs_nonneg _) (by rw [abs_sq]; exact Real.sin_sq_le_one _)
  obtain ⟨c, c', a1, a2, a3, a4, a5⟩ := picard sm.continuous hB (1, 0)
  --> c c' : ℂ → ℝ → ℂ;  a1 : Continuous (uncurry c);  a2 : Continuous (uncurry c')
  --> a3 : ∀ (E : ℂ), Sol (fun x => ↑(potential x) - E) (c E) (c' E);  a4 : ∀ (E : ℂ), c E 0 = (1, 0).1
  --> a5 : ∀ (E : ℂ), c' E 0 = (1, 0).2
  obtain ⟨s, s', b1, b2, b3, b4, b5⟩ := picard sm.continuous hB (0, 1)
  --> s s' : ℂ → ℝ → ℂ;  b1 : Continuous (uncurry s);  b2 : Continuous (uncurry s')
  --> b3 : ∀ (E : ℂ), Sol (fun x => ↑(potential x) - E) (s E) (s' E);  b4 : ∀ (E : ℂ), s E 0 = (0, 1).1
  --> b5 : ∀ (E : ℂ), s' E 0 = (0, 1).2
  exact ⟨⟨c, c', s, s', a1, a2, b1, b2, a3, b3, a4, a5, b4, b5, sm, by simp [potential], by simp [potential, mul_sub]⟩⟩

namespace Fund
variable {V : ℝ → ℝ} (F : Fund V)

lemma wr (E x) : F.c E x * F.s' E x - F.c' E x * F.s E x = 1 := by
  simpa using (F.hc E).wr (F.hs E) x

lemma expand {E : ℂ} {y y'} (h : Sol (fun x => V x - E) y y') (x : ℝ) :
    y x = y 0 * F.c E x + y' 0 * F.s E x ∧ y' x = y 0 * F.c' E x + y' 0 * F.s' E x := by
  have h1 := h.wr (F.hs E) x
  --> h1 : y x * F.s' E x - y' x * F.s E x = y 0 * F.s' E 0 - y' 0 * F.s E 0
  have h2 := h.wr (F.hc E) x
  --> h2 : y x * F.c' E x - y' x * F.c E x = y 0 * F.c' E 0 - y' 0 * F.c E 0
  simp only [c0, c1, s0, s1] at h1 h2
  --> h1 : y x * F.s' E x - y' x * F.s E x = y 0 * 1 - y' 0 * 0
  --> h2 : y x * F.c' E x - y' x * F.c E x = y 0 * 0 - y' 0 * 1
  constructor
  --> ⊢ y x = y 0 * F.c E x + y' 0 * F.s E x
  · linear_combination F.c E x * h1 - F.s E x * h2 - y x * F.wr E x
  --> ⊢ y' x = y 0 * F.c' E x + y' 0 * F.s' E x
  · linear_combination F.c' E x * h1 - F.s' E x * h2 - y' x * F.wr E x

lemma dE {y y' : ℂ → ℝ → ℂ} (k : Continuous (uncurry y)) (h : ∀ E, Sol (fun x => V x - E) (y E) (y' E))
    {p q : ℂ} (h0 : ∀ E, y E 0 = p) (h1 : ∀ E, y' E 0 = q) (E : ℂ) (x : ℝ) :
    HasDerivAt (y · x) (F.c E x * (∫ t in 0..x, F.s E t * y E t) - F.s E x * ∫ t in 0..x, F.c E t * y E t) E ∧
    HasDerivAt (y' · x) (F.c' E x * (∫ t in 0..x, F.s E t * y E t) - F.s' E x * ∫ t in 0..x, F.c E t * y E t) E := by
  have key : ∀ z z', Sol (fun x => V x - E) z z' →
      HasDerivAt (fun G => y G x * z' x - y' G x * z x) (∫ t in 0..x, z t * y E t) E := by
    intro z z' hz
    --> z z' : ℝ → ℂ;  hz : Sol (fun x => ↑(V x) - E) z z'
    have zc := hz.c0
    --> zc : Continuous z
    have e : ∀ G, y G x * z' x - y' G x * z x = p * z' 0 - q * z 0 + (G - E) * ∫ t in 0..x, z t * y G t := by
      intro G
      --> G : ℂ
      have := ftc (g := fun t => (G - E) * (z t * y G t)) (fun t => ((h G).dw hz t).congr_deriv (by ring)) (by fun_prop) 0 x
      --> this : ∫ (x : ℝ) in 0..x, (G - E) * (z x * y G x) = y G x * z' x - y' G x * z x - (y G 0 * z' 0 - y' G 0 * z 0)
      rw [intervalIntegral.integral_const_mul, h0, h1] at this
      --> this : (G - E) * ∫ (x : ℝ) in 0..x, z x * y G x = y G x * z' x - y' G x * z x - (p * z' 0 - q * z 0)
      rw [this]; /-> ⊢ y G x * z' x - y' G x * z x = p * z' 0 - q * z 0 + (y G x * z' x - y' G x * z x - (p * z' 0 - q * z 0)) -/ ring
    have ct : Continuous fun G => ∫ t in 0..x, z t * y G t :=
      intervalIntegral.continuous_parametric_intervalIntegral_of_continuous' (by fun_prop) _ _
    simp only [e]
    --> ⊢ HasDerivAt (fun G => p * z' 0 - q * z 0 + (G - E) * ∫ (t : ℝ) in 0..x, z t * y G t) (∫ (t : ℝ) in 0..x, z t * y E t) E
    rw [hasDerivAt_iff_tendsto_slope]
    --> ⊢ Tendsto (slope … E) (𝓝[≠] E) (𝓝 (∫ (t : ℝ) in 0..x, z t * y E t))
    refine ((ct.tendsto E).mono_left nhdsWithin_le_nhds).congr' ?_
    --> ⊢ (fun G => ∫ (t : ℝ) in 0..x, z t * y G t) =ᶠ[𝓝[≠] E] slope … E
    filter_upwards [self_mem_nhdsWithin] with G hG
    --> G : ℂ;  hG : G ∈ {E}ᶜ  ⊢ ∫ (t : ℝ) in 0..x, z t * y G t = slope … E G
    have : G - E ≠ 0 := sub_ne_zero.2 hG
    rw [slope_def_field]; field_simp; /-> ⊢ (∫ (t : ℝ) in 0..x, z t * y G t) * (G - E) = p * z' 0 - q * z 0 + (∫ (t : ℝ) in 0..x, z t * y G t) * (G - E) - (p * z' 0 - q * z 0 + E * (1 - 1) * ∫ (t : ℝ) in 0..x, z t * y E t) -/ ring
  have a := key _ _ (F.hs E)
  --> a : HasDerivAt (fun G => y G x * F.s' E x - y' G x * F.s E x) (∫ (t : ℝ) in 0..x, F.s E t * y E t) E
  have b := key _ _ (F.hc E)
  --> b : HasDerivAt (fun G => y G x * F.c' E x - y' G x * F.c E x) (∫ (t : ℝ) in 0..x, F.c E t * y E t) E
  constructor
  --> ⊢ HasDerivAt (fun x_1 => y x_1 x) ((F.c E x * ∫ (t : ℝ) in 0..x, F.s E t * y E t) - F.s E x * ∫ (t : ℝ) in 0..x, F.c E t * y E t) E
  · refine ((a.const_mul _).fun_sub (b.const_mul _)).congr_of_eventuallyEq (.of_forall fun G => ?_)
    --> G : ℂ
    --> ⊢ (fun x_1 => y x_1 x) G = (fun i => F.c E x * (y i x * F.s' E x - y' i x * F.s E x) - F.s E x * (y i x * F.c' E x - y' i x * F.c E x)) G
    linear_combination - y G x * F.wr E x
  --> ⊢ HasDerivAt (fun x_1 => y' x_1 x) ((F.c' E x * ∫ (t : ℝ) in 0..x, F.s E t * y E t) - F.s' E x * ∫ (t : ℝ) in 0..x, F.c E t * y E t) E
  · refine ((a.const_mul _).fun_sub (b.const_mul _)).congr_of_eventuallyEq (.of_forall fun G => ?_)
    --> G : ℂ
    --> ⊢ (fun x_1 => y' x_1 x) G = (fun i => F.c' E x * (y i x * F.s' E x - y' i x * F.s E x) - F.s' E x * (y i x * F.c' E x - y' i x * F.c E x)) G
    linear_combination - y' G x * F.wr E x

lemma smooth (n : ℕ) : ContDiff ℝ n (uncurry F.c) ∧ ContDiff ℝ n (uncurry F.c') ∧
    ContDiff ℝ n (uncurry F.s) ∧ ContDiff ℝ n (uncurry F.s') := by
  induction n with
  --> ⊢ ContDiff ℝ (↑0) (uncurry F.c) ∧ ContDiff ℝ (↑0) (uncurry F.c') ∧ ContDiff ℝ (↑0) (uncurry F.s) ∧ ContDiff ℝ (↑0) (uncurry F.s')
  | zero => simp only [Nat.cast_zero, contDiff_zero]; /-> ⊢ Continuous (uncurry F.c) ∧ Continuous (uncurry F.c') ∧ Continuous (uncurry F.s) ∧ Continuous (uncurry F.s') -/ exact ⟨F.kc, F.kc', F.ks, F.ks'⟩
  | succ n ih =>
    --> ih : ContDiff ℝ (↑n) (uncurry F.c) ∧ ContDiff ℝ (↑n) (uncurry F.c') ∧ ContDiff ℝ (↑n) (uncurry F.s) ∧ ContDiff ℝ (↑n) (uncurry F.s')
    --> ⊢ ContDiff ℝ (↑(n + 1)) (uncurry F.c) ∧ ContDiff ℝ (↑(n + 1)) (uncurry F.c') ∧ ContDiff ℝ (↑(n + 1)) (uncurry F.s) ∧ ContDiff ℝ (↑(n + 1)) (uncurry F.s')
    obtain ⟨a, a', b, b'⟩ := ih
    --> a : ContDiff ℝ (↑n) (uncurry F.c);  a' : ContDiff ℝ (↑n) (uncurry F.c')
    --> b : ContDiff ℝ (↑n) (uncurry F.s);  b' : ContDiff ℝ (↑n) (uncurry F.s')
    have w : ContDiff ℝ n fun p : ℂ × ℝ => (V p.2 : ℂ) - p.1 :=
      (Complex.ofRealCLM.contDiff.comp ((contDiff_infty.1 F.smV n).comp contDiff_snd)).sub contDiff_fst
    have I : ∀ {y z : ℂ → ℝ → ℂ}, ContDiff ℝ n (uncurry y) → ContDiff ℝ n (uncurry z) →
        ContDiff ℝ n fun p : ℂ × ℝ => ∫ t in 0..p.2, y p.1 t * z p.1 t :=
      fun {y z} hy hz => contDiff_prim (F := fun E t => y E t * z E t) (hy.mul hz)
    have dc := F.dE F.kc F.hc F.c0 F.c1
    --> dc : ∀ (E : ℂ) (x : ℝ), HasDerivAt (fun x_1 => F.c x_1 x) ((F.c E x * ∫ (t : ℝ) in 0..x, F.s E t * F.c E t) - F.s E x * ∫ (t : ℝ) in 0..x, F.c E t * F.c E t) E ∧ HasDerivAt (fun x_1 => F.c' x_1 x) ((F.c' E x * ∫ (t : ℝ) in 0..x, F.s E t * F.c E t) - F.s' E x * ∫ (t : ℝ) in 0..x, F.c E t * F.c E t) E
    have ds := F.dE F.ks F.hs F.s0 F.s1
    --> ds : ∀ (E : ℂ) (x : ℝ), HasDerivAt (fun x_1 => F.s x_1 x) ((F.c E x * ∫ (t : ℝ) in 0..x, F.s E t * F.s E t) - F.s E x * ∫ (t : ℝ) in 0..x, F.c E t * F.s E t) E ∧ HasDerivAt (fun x_1 => F.s' x_1 x) ((F.c' E x * ∫ (t : ℝ) in 0..x, F.s E t * F.s E t) - F.s' E x * ∫ (t : ℝ) in 0..x, F.c E t * F.s E t) E
    exact ⟨contDiff_partials (fun E x => (dc E x).1) (fun E x => (F.hc E x).1) ((a.mul (I b a)).sub (b.mul (I a a))) a',
      contDiff_partials (fun E x => (dc E x).2) (fun E x => (F.hc E x).2) ((a'.mul (I b a)).sub (b'.mul (I a a))) (w.mul a),
      contDiff_partials (fun E x => (ds E x).1) (fun E x => (F.hs E x).1) ((a.mul (I b b)).sub (b.mul (I a b))) b',
      contDiff_partials (fun E x => (ds E x).2) (fun E x => (F.hs E x).2) ((a'.mul (I b b)).sub (b'.mul (I a b))) (w.mul b)⟩

lemma real (E x : ℝ) : conj (F.c E x) = F.c E x ∧ conj (F.c' E x) = F.c' E x ∧ conj (F.s E x) = F.s E x := by
  have k : ∀ {y y'}, Sol (fun x => (V x : ℂ) - E) y y' → Sol (fun x => (V x : ℂ) - E) (fun x => conj (y x)) (fun x => conj (y' x)) :=
    fun h x => ⟨(h x).1.star, (h x).2.star.congr_deriv (by simp)⟩
  have a := F.expand (k (F.hc E)) x
  --> a : (starRingEnd ℂ) (F.c (↑E) x) = (starRingEnd ℂ) (F.c (↑E) 0) * F.c (↑E) x + (starRingEnd ℂ) (F.c' (↑E) 0) * F.s (↑E) x ∧ (starRingEnd ℂ) (F.c' (↑E) x) = (starRingEnd ℂ) (F.c (↑E) 0) * F.c' (↑E) x + (starRingEnd ℂ) (F.c' (↑E) 0) * F.s' (↑E) x
  have b := F.expand (k (F.hs E)) x
  --> b : (starRingEnd ℂ) (F.s (↑E) x) = (starRingEnd ℂ) (F.s (↑E) 0) * F.c (↑E) x + (starRingEnd ℂ) (F.s' (↑E) 0) * F.s (↑E) x ∧ (starRingEnd ℂ) (F.s' (↑E) x) = (starRingEnd ℂ) (F.s (↑E) 0) * F.c' (↑E) x + (starRingEnd ℂ) (F.s' (↑E) 0) * F.s' (↑E) x
  simp at a b
  --> a : (starRingEnd ℂ) (F.c (↑E) x) = F.c (↑E) x ∧ (starRingEnd ℂ) (F.c' (↑E) x) = F.c' (↑E) x
  --> b : (starRingEnd ℂ) (F.s (↑E) x) = F.s (↑E) x ∧ (starRingEnd ℂ) (F.s' (↑E) x) = F.s' (↑E) x
  exact ⟨a.1, a.2, b.1⟩

lemma parity (E x) : F.c E (-x) = F.c E x ∧ F.s E (-x) = - F.s E x := by
  have a := F.expand ((F.hc E).refl 0 (by simp [F.even])) x
  --> a : F.c E (0 - x) = F.c E (0 - 0) * F.c E x + -F.c' E (0 - 0) * F.s E x ∧ -F.c' E (0 - x) = F.c E (0 - 0) * F.c' E x + -F.c' E (0 - 0) * F.s' E x
  have b := F.expand ((F.hs E).refl 0 (by simp [F.even])) x
  --> b : F.s E (0 - x) = F.s E (0 - 0) * F.c E x + -F.s' E (0 - 0) * F.s E x ∧ -F.s' E (0 - x) = F.s E (0 - 0) * F.c' E x + -F.s' E (0 - 0) * F.s' E x
  simp at a b
  --> a : F.c E (-x) = F.c E x ∧ -F.c' E (-x) = F.c' E x
  --> b : F.s E (-x) = -F.s E x ∧ F.s' E (-x) = F.s' E x
  exact ⟨a.1, b.1⟩

lemma diag (E) : F.s' E π = F.c E π := by
  have := (F.hc E).wr ((F.hs E).refl π (by simp [F.symm])) π
  --> this : F.c E π * -F.s' E (π - π) - F.c' E π * F.s E (π - π) = F.c E 0 * -F.s' E (π - 0) - F.c' E 0 * F.s E (π - 0)
  simpa using this.symm

/-- Minus the derivative of Hill's discriminant. -/
def N (E : ℂ) : ℂ := F.s E π * (∫ t in 0..π, F.c E t * F.c E t) - F.c' E π * ∫ t in 0..π, F.s E t * F.s E t

lemma dd (E) : HasDerivAt (F.c · π) (- F.N E / 2) E := by
  have a := (F.dE F.kc F.hc F.c0 F.c1 E π).1
  --> a : HasDerivAt (fun x => F.c x π) ((F.c E π * ∫ (t : ℝ) in 0..π, F.s E t * F.c E t) - F.s E π * ∫ (t : ℝ) in 0..π, F.c E t * F.c E t) E
  have b := (F.dE F.ks F.hs F.s0 F.s1 E π).2
  --> b : HasDerivAt (fun x => F.s' x π) ((F.c' E π * ∫ (t : ℝ) in 0..π, F.s E t * F.s E t) - F.s' E π * ∫ (t : ℝ) in 0..π, F.c E t * F.s E t) E
  simp only [diag] at b
  --> b : HasDerivAt (fun x => F.c x π) (… - F.c E π * …) E
  have := a.unique b
  --> this : (F.c E π * ∫ (t : ℝ) in 0..π, F.s E t * F.c E t) - F.s E π * ∫ (t : ℝ) in 0..π, F.c E t * F.c E t = (F.c' E π * ∫ (t : ℝ) in 0..π, F.s E t * F.s E t) - F.c E π * ∫ (t : ℝ) in 0..π, F.c E t * F.s E t
  refine a.congr_deriv ?_
  --> ⊢ (F.c E π * ∫ (t : ℝ) in 0..π, F.s E t * F.c E t) - F.s E π * ∫ (t : ℝ) in 0..π, F.c E t * F.c E t = -F.N E / 2
  simp only [N, mul_comm (F.s E _) (F.c E _)] at this ⊢
  --> this : (F.c E π * …) - F.s E π * ∫ (t : ℝ) in 0..π, F.c E t * F.c E t = (F.c' E π * ∫ (t : ℝ) in 0..π, F.s E t * F.s E t) - F.c E π * ∫ (t : ℝ) in 0..π, F.c E t * F.s E t
  --> ⊢ (F.c E π * ∫ (t : ℝ) in 0..π, F.c E t * F.s E t) - … = -((F.s E π * ∫ (t : ℝ) in 0..π, F.c E t * F.c E t) - F.c' E π * ∫ (t : ℝ) in 0..π, F.s E t * F.s E t) / 2
  linear_combination this / 2

lemma diffN : Differentiable ℂ F.N := by
  have : Differentiable ℂ (F.c · π) := fun E => (F.dd E).differentiableAt
  have h : F.N = fun E => -2 * deriv (F.c · π) E := by
    ext E; rw [(F.dd E).deriv]; /-> E : ℂ  ⊢ F.N E = -2 * (-F.N E / 2) -/ ring
  rw [h]; /-> ⊢ Differentiable ℂ fun E => -2 * deriv (fun x => F.c x π) E -/ exact this.deriv.const_mul _

/-- The density of the Bloch wave at the origin, continued to complex energies. -/
def rho (E : ℂ) : ℂ := π * F.s E π / F.N E
/-- The same for its kinetic energy density. -/
def kap (E : ℂ) : ℂ := - (π * F.c' E π) / F.N E

lemma diff_rho {E} (h : F.N E ≠ 0) : DifferentiableAt ℂ F.rho E :=
  ((F.dE F.ks F.hs F.s0 F.s1 E π).1.differentiableAt.const_mul _).div (F.diffN E) h
lemma diff_kap {E} (h : F.N E ≠ 0) : DifferentiableAt ℂ F.kap E :=
  ((F.dE F.kc F.hc F.c0 F.c1 E π).2.differentiableAt.const_mul _).neg.div (F.diffN E) h

lemma an_rho {E} (h : F.N E ≠ 0) : AnalyticAt ℂ F.rho E :=
  Complex.analyticAt_iff_eventually_differentiableAt.2 <| ((F.diffN E).continuousAt.eventually_ne h).mono fun _ => F.diff_rho
lemma an_kap {E} (h : F.N E ≠ 0) : AnalyticAt ℂ F.kap E :=
  Complex.analyticAt_iff_eventually_differentiableAt.2 <| ((F.diffN E).continuousAt.eventually_ne h).mono fun _ => F.diff_kap

end Fund
end Wan
end

noncomputable section
namespace Wan
open MeasureTheory Set Filter Topology Function
open Complex (I)
open scoped ContDiff Real ComplexConjugate SchwartzMap

/-! ## The Zak transform -/

def ph (t : ℝ) : ℂ := Complex.exp (t * I)
lemma ph_add (a b : ℝ) : ph (a + b) = ph a * ph b := by simp [ph, add_mul, Complex.exp_add]
@[simp] lemma ph_zero : ph 0 = 1 := by simp [ph]
@[simp] lemma norm_ph (a : ℝ) : ‖ph a‖ = 1 := by simp [ph]
lemma conj_ph (a : ℝ) : conj (ph a) = ph (-a) := by simp [ph, ← Complex.exp_conj]
lemma ph_mul_conj (a : ℝ) : ph a * conj (ph a) = 1 := by rw [conj_ph, ← ph_add]; /-> ⊢ ph (a + -a) = 1 -/ simp
lemma ph_eq (a : ℝ) : ph a = Real.cos a + Real.sin a * I := by simp [ph, Complex.exp_mul_I]
lemma ph_congr {a b : ℝ} (n : ℤ) (h : a = b + n * (2 * π)) : ph a = ph b := by
  rw [ph_eq, ph_eq, h, Real.cos_add_int_mul_two_pi, Real.sin_add_int_mul_two_pi]
@[fun_prop] lemma ph_cont : Continuous ph := by unfold ph; fun_prop
lemma ph_deriv {f : ℝ → ℝ} {d x : ℝ} (h : HasDerivAt f d x) : HasDerivAt (fun x => ph (f x)) (ph (f x) * (d * I)) x :=
  (h.ofReal_comp.mul_const I).cexp

lemma ph_int (n : ℤ) : ∫ k in (0:ℝ)..2, ph (π * k * n) = if n = 0 then 2 else 0 := by
  split_ifs with h
  --> h : n = 0  ⊢ ∫ (k : ℝ) in 0..2, ph (π * k * ↑n) = 2
  · simp [h]
  --> h : ¬n = 0  ⊢ ∫ (k : ℝ) in 0..2, ph (π * k * ↑n) = 0
  · have := ftc (fun k => ph_deriv (((hasDerivAt_id' k).const_mul π).mul_const (n : ℝ))) (by fun_prop) 0 2
    --> this : ∫ (x : ℝ) in 0..2, ph (π * x * ↑n) * (↑(π * 1 * ↑n) * I) = ph (π * 2 * ↑n) - ph (π * 0 * ↑n)
    rw [intervalIntegral.integral_mul_const, ph_congr (b := π * 0 * n) n (by ring), sub_self] at this
    --> this : (∫ (x : ℝ) in 0..2, ph (π * x * ↑n)) * (↑(π * 1 * ↑n) * I) = 0
    simpa [h, Real.pi_ne_zero] using this

lemma four_uniq {f g : ℝ → ℂ} (hf : Continuous f) (hg : Continuous g) (pf : Periodic f 2) (pg : Periodic g 2)
    (h : ∀ n : ℤ, ∫ k in (0:ℝ)..2, ph (π * k * n) * f k = ∫ k in (0:ℝ)..2, ph (π * k * n) * g k) (k : ℝ) : f k = g k := by
  have : Fact ((0:ℝ) < 2) := ⟨two_pos⟩
  let F : C(AddCircle (2:ℝ), ℂ) := ⟨(pf.sub pg).lift, continuous_coinduced_dom.2 (hf.sub hg)⟩
  have h0 : fourierCoeff F = 0 := by
    ext n
    --> n : ℤ  ⊢ fourierCoeff (⇑F) n = 0 n
    rw [fourierCoeff_eq_intervalIntegral _ _ 0]
    --> ⊢ (1 / 2) • ∫ (x : ℝ) in 0..0 + 2, (fourier (-n)) ↑x • F ↑x = 0 n
    have e : ∀ x : ℝ, fourier (-n) (x : AddCircle (2:ℝ)) • F x = ph (π * x * (-n : ℤ)) * f x - ph (π * x * (-n : ℤ)) * g x := by
      intro x
      --> x : ℝ
      rw [← mul_sub, fourier_coe_apply, smul_eq_mul, ph]
      --> ⊢ Complex.exp (2 * ↑π * I * ↑(-n) * ↑x / ↑2) * F ↑x = Complex.exp (↑(π * x * ↑(-n)) * I) * (f x - g x)
      congr 2; push_cast; /-> ⊢ 2 * ↑π * I * -↑n * ↑x / 2 = ↑π * ↑x * -↑n * I -/ ring
    simp only [e, zero_add]
    --> ⊢ (1 / 2) • ∫ (x : ℝ) in 0..2, ph (π * x * ↑(-n)) * f x - ph (π * x * ↑(-n)) * g x = 0 n
    rw [intervalIntegral.integral_sub (Continuous.intervalIntegrable (by fun_prop) _ _) (Continuous.intervalIntegrable (by fun_prop) _ _), h]
    --> ⊢ (1 / 2) • ((∫ (k : ℝ) in 0..2, ph (π * k * ↑(-n)) * g k) - ∫ (x : ℝ) in 0..2, ph (π * x * ↑(-n)) * g x) = 0 n
    simp
  have := has_pointwise_sum_fourier_series_of_summable (f := F) (by rw [h0]; exact summable_zero) k
  --> this : HasSum (fun i => fourierCoeff (⇑F) i • (fourier i) ↑k) (F ↑k)
  simp only [h0, Pi.zero_apply, zero_smul] at this
  --> this : HasSum (fun i => 0) (F ↑k)
  exact sub_eq_zero.1 (this.unique hasSum_zero)

lemma decay (f : 𝓢(ℝ, ℝ)) (R : ℝ) : ∃ u : ℤ → ℝ, Summable u ∧ ∀ (n : ℤ) x, |x| ≤ R → |f (x + n * π)| ≤ u n := by
  obtain ⟨C, hC⟩ : ∃ C, ∀ y, (1 + |y|) ^ 2 * |f y| ≤ C :=
    ⟨_, fun y => by simpa only [norm_iteratedFDeriv_zero, Real.norm_eq_abs] using SchwartzMap.one_add_le_sup_seminorm_apply (𝕜 := ℝ) (m := (2, 0)) (k := 2) (n := 0) le_rfl le_rfl f y⟩
  refine ⟨fun n => (1 + R) ^ 2 * C * (1 / (1 + |(n : ℝ)|) ^ 2), Summable.mul_left _ ?_, fun n x hx => ?_⟩
  --> ⊢ Summable fun n => 1 / (1 + |↑n|) ^ 2
  · have := (summable_nat_add_iff 1).2 (Real.summable_one_div_nat_pow.2 one_lt_two)
    --> this : Summable fun n => 1 / ↑(n + 1) ^ 2
    refine Summable.of_nat_of_neg ?_ ?_ <;> simpa [add_comm] using this
  --> n : ℤ;  x : ℝ;  hx : |x| ≤ R
  --> ⊢ |f (x + ↑n * π)| ≤ (fun n => (1 + R) ^ 2 * C * (1 / (1 + |↑n|) ^ 2)) n
  · have h1 : |(n : ℝ)| ≤ |x + n * π| + |x| := by
      have := abs_sub (x + n * π) x
      --> this : |x + ↑n * π - x| ≤ |x + ↑n * π| + |x|
      rw [add_sub_cancel_left, abs_mul, abs_of_pos Real.pi_pos] at this
      --> this : |↑n| * π ≤ |x + ↑n * π| + |x|
      nlinarith [Real.pi_gt_three, abs_nonneg (n : ℝ)]
    have h2 : 1 + |(n : ℝ)| ≤ (1 + R) * (1 + |x + n * π|) := by nlinarith [abs_nonneg x, abs_nonneg (x + n * π)]
    simp only [mul_one_div]
    --> ⊢ |f (x + ↑n * π)| ≤ (1 + R) ^ 2 * C / (1 + |↑n|) ^ 2
    rw [le_div_iff₀ (by positivity)]
    --> ⊢ |f (x + ↑n * π)| * (1 + |↑n|) ^ 2 ≤ (1 + R) ^ 2 * C
    calc _ ≤ |f (x + n * π)| * ((1 + R) * (1 + |x + n * π|)) ^ 2 := by gcongr
      _ = (1 + R) ^ 2 * ((1 + |x + n * π|) ^ 2 * |f (x + n * π)|) := by ring
      _ ≤ _ := by gcongr; /-> ⊢ (1 + |x + ↑n * π|) ^ 2 * |f (x + ↑n * π)| ≤ C -/ exact hC _

def Z (f : 𝓢(ℝ, ℝ)) (k x : ℝ) : ℂ := ∑' n : ℤ, ph (-(π * k * n)) * f (x + n * π)

section
variable (f g : 𝓢(ℝ, ℝ))
lemma Z_sum (k x : ℝ) : HasSum (fun n : ℤ => ph (-(π * k * n)) * f (x + n * π)) (Z f k x) := by
  obtain ⟨u, hu, h⟩ := decay f |x|
  --> u : ℤ → ℝ;  hu : Summable u;  h : ∀ (n : ℤ) (x_1 : ℝ), |x_1| ≤ |x| → |f (x_1 + ↑n * π)| ≤ u n
  exact (Summable.of_norm_bounded hu fun n => by simpa using h n x le_rfl).hasSum

lemma Z_cont : Continuous (uncurry (Z f)) := by
  refine continuous_iff_continuousAt.2 fun p => ?_
  --> p : ℝ × ℝ  ⊢ ContinuousAt (uncurry (Z f)) p
  obtain ⟨u, hu, h⟩ := decay f (‖p‖ + 1)
  --> u : ℤ → ℝ;  hu : Summable u;  h : ∀ (n : ℤ) (x : ℝ), |x| ≤ ‖p‖ + 1 → |f (x + ↑n * π)| ≤ u n
  refine (continuousOn_tsum (f := fun (n : ℤ) (q : ℝ × ℝ) => ph (-(π * q.1 * n)) * f (q.2 + n * π))
    (s := Metric.closedBall 0 (‖p‖ + 1)) (fun n => Continuous.continuousOn (by fun_prop)) hu fun n q hq => ?_).continuousAt
    (Metric.closedBall_mem_nhds_of_mem (by simp))
  --> n : ℤ;  q : ℝ × ℝ;  hq : q ∈ Metric.closedBall 0 (‖p‖ + 1)
  --> ⊢ ‖ph (-(π * q.1 * ↑n)) * ↑(f (q.2 + ↑n * π))‖ ≤ u n
  simpa using h n q.2 ((norm_snd_le q).trans (by simpa using hq))

@[fun_prop] lemma Z_cont' {X : Type} [TopologicalSpace X] {a b : X → ℝ} (ha : Continuous a) (hb : Continuous b) :
    Continuous fun p => Z f (a p) (b p) := (Z_cont f).comp (ha.prodMk hb)

lemma Z_dx (h : ∀ x, g x = deriv f x) (k x : ℝ) : HasDerivAt (Z f k) (Z g k x) x := by
  obtain ⟨u, hu, hb⟩ := decay g (|x| + 1)
  --> u : ℤ → ℝ;  hu : Summable u;  hb : ∀ (n : ℤ) (x_1 : ℝ), |x_1| ≤ |x| + 1 → |g (x_1 + ↑n * π)| ≤ u n
  have m : x ∈ Metric.ball (0:ℝ) (|x| + 1) := by simp
  refine hasDerivAt_tsum_of_isPreconnected (g := fun (n : ℤ) x => ph (-(π * k * n)) * f (x + n * π))
    (g' := fun (n : ℤ) x => ph (-(π * k * n)) * g (x + n * π)) hu Metric.isOpen_ball (convex_ball _ _).isPreconnected
    (fun n y _ => ?_) (fun n y hy => ?_) m (Z_sum f k x).summable m
  --> n : ℤ;  y : ℝ;  x✝ : y ∈ Metric.ball 0 (|x| + 1)
  --> ⊢ HasDerivAt (fun x => ph (-(π * k * ↑n)) * ↑(f (x + ↑n * π))) (ph (-(π * k * ↑n)) * ↑(g (y + ↑n * π))) y
  · simp only [h]; /-> ⊢ HasDerivAt … (ph (-(π * k * ↑n)) * ↑(deriv (⇑f) (y + ↑n * π))) y -/ exact ((f.differentiableAt.hasDerivAt.comp_add_const y _).ofReal_comp).const_mul _
  --> n : ℤ;  y : ℝ;  hy : y ∈ Metric.ball 0 (|x| + 1)  ⊢ ‖ph (-(π * k * ↑n)) * ↑(g (y + ↑n * π))‖ ≤ u n
  · simpa using hb n y (le_of_lt (by simpa using hy))

lemma Z_dk (c : ℝ) (h : ∀ x, g x = (x - c) * f x) (k x : ℝ) :
    HasDerivAt (Z f · x) (-I * (Z g k x - (x - c) * Z f k x)) k := by
  obtain ⟨u, hu, hb⟩ := decay g |x|
  --> u : ℤ → ℝ;  hu : Summable u;  hb : ∀ (n : ℤ) (x_1 : ℝ), |x_1| ≤ |x| → |g (x_1 + ↑n * π)| ≤ u n
  obtain ⟨v, hv, hc⟩ := decay f |x|
  --> v : ℤ → ℝ;  hv : Summable v;  hc : ∀ (n : ℤ) (x_1 : ℝ), |x_1| ≤ |x| → |f (x_1 + ↑n * π)| ≤ v n
  rw [← (((Z_sum g k x).sub ((Z_sum f k x).mul_left _)).mul_left (-I)).tsum_eq]
  --> ⊢ HasDerivAt (fun x_1 => Z f x_1 x) (∑' (b : ℤ), -I * (ph (-(π * k * ↑b)) * ↑(g (x + ↑b * π)) - (↑x - ↑c) * (ph (-(π * k * ↑b)) * ↑(f (x + ↑b * π))))) k
  refine hasDerivAt_tsum (g := fun (n : ℤ) k => ph (-(π * k * n)) * f (x + n * π))
    (g' := fun (n : ℤ) k => -I * (ph (-(π * k * n)) * g (x + n * π) - (x - c) * (ph (-(π * k * n)) * f (x + n * π))))
    (hu.add (hv.mul_left ‖(x : ℂ) - c‖)) (fun n k => ?_) (fun n k => ?_) (Z_sum f k x).summable k
  --> n : ℤ
  --> ⊢ HasDerivAt (fun k => ph (-(π * k * ↑n)) * ↑(f (x + ↑n * π))) (-I * (ph (-(π * k * ↑n)) * ↑(g (x + ↑n * π)) - (↑x - ↑c) * (ph (-(π * k * ↑n)) * ↑(f (x + ↑n * π))))) k
  · refine ((ph_deriv (((hasDerivAt_id' k).const_mul π).mul_const (n : ℝ)).fun_neg).mul_const _).congr_deriv ?_
    --> ⊢ ph (-(π * k * ↑n)) * (↑(-(π * 1 * ↑n)) * I) * ↑(f (x + ↑n * π)) = -I * …
    simp only [h]; push_cast; /-> ⊢ ph (-(π * k * ↑n)) * (-(↑π * 1 * ↑n) * I) * ↑(f (x + ↑n * π)) = -I * (ph (-(π * k * ↑n)) * ((↑x + ↑n * ↑π - ↑c) * ↑(f (x + ↑n * π))) - …) -/ ring
  --> n : ℤ
  --> ⊢ ‖-I * (ph (-(π * k * ↑n)) * ↑(g (x + ↑n * π)) - (↑x - ↑c) * (ph (-(π * k * ↑n)) * ↑(f (x + ↑n * π))))‖ ≤ u n + ‖↑x - ↑c‖ * v n
  · simp only [norm_mul, norm_neg, Complex.norm_I, one_mul]
    --> ⊢ ‖… - …‖ ≤ u n + ‖↑x - ↑c‖ * v n
    refine (norm_sub_le _ _).trans ?_
    --> ⊢ ‖…‖ + ‖…‖ ≤ u n + ‖↑x - ↑c‖ * v n
    simp only [norm_mul, norm_ph, one_mul, Complex.norm_real, Real.norm_eq_abs]
    --> ⊢ |g (x + ↑n * π)| + ‖↑x - ↑c‖ * |f (x + ↑n * π)| ≤ u n + ‖↑x - ↑c‖ * v n
    gcongr
    --> ⊢ |g (x + ↑n * π)| ≤ u n
    exacts [hb n x le_rfl, hc n x le_rfl]

lemma Z_shift (k x : ℝ) (m : ℤ) : Z f k (x + m * π) = ph (π * k * m) * Z f k x := by
  unfold Z
  --> ⊢ ∑' (n : ℤ), ph (-(π * k * ↑n)) * ↑(f (x + ↑m * π + ↑n * π)) = ph (π * k * ↑m) * ∑' (n : ℤ), ph (-(π * k * ↑n)) * ↑(f (x + ↑n * π))
  rw [← tsum_mul_left, ← (Equiv.addRight m).tsum_eq (fun n : ℤ => ph (π * k * m) * (ph (-(π * k * n)) * f (x + n * π)))]
  --> ⊢ … = ∑' (c : ℤ), ph (π * k * ↑m) * (ph (-(π * k * ↑((Equiv.addRight m) c))) * ↑(f (x + ↑((Equiv.addRight m) c) * π)))
  congr 1; ext n
  --> n : ℤ
  --> ⊢ … = ph (π * k * ↑m) * (ph (-(π * k * ↑((Equiv.addRight m) n))) * ↑(f (x + ↑((Equiv.addRight m) n) * π)))
  simp only [Equiv.coe_addRight, ← mul_assoc, ← ph_add]; push_cast; /-> ⊢ … = ph (π * k * ↑m + -(π * k * (↑n + ↑m))) * ↑(f (x + (↑n + ↑m) * π)) -/ ring_nf

lemma Z_per (k x : ℝ) : Z f (k + 2) x = Z f k x := by
  unfold Z; congr 1; ext n; congr 1; /-> n : ℤ  ⊢ ph (-(π * (k + 2) * ↑n)) = ph (-(π * k * ↑n)) -/ exact ph_congr (-n) (by push_cast; /-> ⊢ -(π * (k + 2) * ↑n) = -(π * k * ↑n) + -↑n * (2 * π) -/ ring)

lemma Z_pair (x : ℝ) {G : ℝ → ℂ} (hG : Continuous G) :
    HasSum (fun n : ℤ => f (x + n * π) * ∫ k in (0:ℝ)..2, G k * ph (-(π * k * n))) (∫ k in (0:ℝ)..2, G k * Z f k x) := by
  obtain ⟨u, hu, hb⟩ := decay f |x|
  --> u : ℤ → ℝ;  hu : Summable u;  hb : ∀ (n : ℤ) (x_1 : ℝ), |x_1| ≤ |x| → |f (x_1 + ↑n * π)| ≤ u n
  simp only [← intervalIntegral.integral_const_mul]
  --> ⊢ HasSum (fun n => ∫ (x_1 : ℝ) in 0..2, ↑(f (x + ↑n * π)) * (G x_1 * ph (-(π * x_1 * ↑n)))) (∫ (k : ℝ) in 0..2, G k * Z f k x)
  refine intervalIntegral.hasSum_integral_of_dominated_convergence (fun n k => u n * ‖G k‖)
    (fun n => Continuous.aestronglyMeasurable (by fun_prop)) (fun n => .of_forall fun k _ => ?_)
    (.of_forall fun _ _ => hu.mul_right _) ?_ (.of_forall fun k _ => ?_)
  --> n : ℤ;  k : ℝ;  x✝ : k ∈ uIoc 0 2  ⊢ ‖↑(f (x + ↑n * π)) * (G k * ph (-(π * k * ↑n)))‖ ≤ u n * ‖G k‖
  · simp only [norm_mul, norm_ph, mul_one, Complex.norm_real]; gcongr; /-> ⊢ ‖f (x + ↑n * π)‖ ≤ u n -/ exact hb n x le_rfl
  --> ⊢ IntervalIntegrable (fun t => ∑' (n : ℤ), u n * ‖G t‖) volume 0 2
  · simp only [tsum_mul_right]; /-> ⊢ IntervalIntegrable (fun t => (∑' (x : ℤ), u x) * ‖G t‖) volume 0 2 -/ exact Continuous.intervalIntegrable (by fun_prop) _ _
  --> k : ℝ;  x✝ : k ∈ uIoc 0 2
  --> ⊢ HasSum (fun n => ↑(f (x + ↑n * π)) * (G k * ph (-(π * k * ↑n)))) (G k * Z f k x)
  · exact ((Z_sum f k x).mul_left (G k)).congr_fun fun n => by ring

lemma Z_coef (x : ℝ) (m : ℤ) : ∫ k in (0:ℝ)..2, ph (π * k * m) * Z f k x = 2 * f (x + m * π) := by
  refine (Z_pair f x (G := fun k => ph (π * k * m)) (by fun_prop)).unique ((hasSum_ite_eq m _).congr_fun fun n => ?_)
  --> n : ℤ
  --> ⊢ ↑(f (x + ↑n * π)) * ∫ (k : ℝ) in 0..2, ph (π * k * ↑m) * ph (-(π * k * ↑n)) = if n = m then 2 * ↑(f (x + ↑m * π)) else 0
  have : ∀ k : ℝ, ph (π * k * m) * ph (-(π * k * n)) = ph (π * k * (m - n : ℤ)) := fun k => by
    --> k : ℝ  ⊢ ph (π * k * ↑m) * ph (-(π * k * ↑n)) = ph (π * k * ↑(m - n))
    rw [← ph_add]; push_cast; /-> ⊢ ph (π * k * ↑m + -(π * k * ↑n)) = ph (π * k * (↑m - ↑n)) -/ ring_nf
  simp only [this, ph_int, sub_eq_zero]
  --> ⊢ (↑(f (x + ↑n * π)) * if m = n then 2 else 0) = if n = m then 2 * ↑(f (x + ↑m * π)) else 0
  by_cases h : n = m
  --> h : n = m
  · simp [h, mul_comm]
  --> h : ¬n = m
  · simp [h, Ne.symm h]

lemma swap_int {F : ℝ → ℝ → ℂ} (h : Continuous (uncurry F)) :
    ∫ k in (0:ℝ)..2, ∫ x in 0..π, F k x = ∫ x in 0..π, ∫ k in (0:ℝ)..2, F k x := by
  simp only [intervalIntegral.integral_of_le Real.pi_pos.le, intervalIntegral.integral_of_le (zero_le_two (α := ℝ))]
  --> ⊢ ∫ (k : ℝ) in Ioc 0 2, ∫ (x : ℝ) in Ioc 0 π, F k x ∂volume ∂volume = ∫ (x : ℝ) in Ioc 0 π, ∫ (k : ℝ) in Ioc 0 2, F k x ∂volume ∂volume
  apply integral_integral_swap
  --> ⊢ Integrable (uncurry F) ((volume.restrict (Ioc 0 2)).prod (volume.restrict (Ioc 0 π)))
  rw [Measure.prod_restrict]
  --> ⊢ Integrable (uncurry F) ((volume.prod volume).restrict (Ioc 0 2 ×ˢ Ioc 0 π))
  exact (h.continuousOn.integrableOn_compact (isCompact_Icc.prod isCompact_Icc)).mono_set (prod_mono Ioc_subset_Icc_self Ioc_subset_Icc_self)

lemma parseval : ∫ k in (0:ℝ)..2, ∫ x in 0..π, conj (Z g k x) * Z f k x = 2 * ((∫ x, f x * g x : ℝ) : ℂ) := by
  rw [swap_int (by unfold uncurry; /-> ⊢ Continuous fun a => (fun k x => (starRingEnd ℂ) (Z g k x) * Z f k x) a.1 a.2 -/ fun_prop)]
  --> ⊢ ∫ (x : ℝ) in 0..π, ∫ (k : ℝ) in 0..2, (starRingEnd ℂ) (Z g k x) * Z f k x = 2 * ↑(∫ (x : ℝ), f x * g x)
  obtain ⟨p, hp⟩ : ∃ p : 𝓢(ℝ, ℝ), ∀ x, p x = f x * g x :=
    ⟨SchwartzMap.smulLeftCLM ℝ f g, fun x => by simp [f.hasTemperateGrowth]⟩
  simp only [← hp]
  --> ⊢ ∫ (x : ℝ) in 0..π, ∫ (k : ℝ) in 0..2, (starRingEnd ℂ) (Z g k x) * Z f k x = 2 * ↑(∫ (x : ℝ), p x)
  have h1 : ∀ x, HasSum (fun n : ℤ => 2 * (p (x + n * π) : ℂ)) (∫ k in (0:ℝ)..2, conj (Z g k x) * Z f k x) := by
    intro x
    --> x : ℝ
    refine (Z_pair f x (G := fun k => conj (Z g k x)) (by fun_prop)).congr_fun fun n => ?_
    --> n : ℤ
    --> ⊢ 2 * ↑(p (x + ↑n * π)) = ↑(f (x + ↑n * π)) * ∫ (k : ℝ) in 0..2, (starRingEnd ℂ) (Z g k x) * ph (-(π * k * ↑n))
    have := congrArg conj (Z_coef g x n)
    --> this : (starRingEnd ℂ) (∫ (k : ℝ) in 0..2, ph (π * k * ↑n) * Z g k x) = (starRingEnd ℂ) (2 * ↑(g (x + ↑n * π)))
    rw [← intervalIntegral.intervalIntegral_conj] at this
    --> this : ∫ (x_1 : ℝ) in 0..2, (starRingEnd ℂ) (ph (π * x_1 * ↑n) * Z g x_1 x) = (starRingEnd ℂ) (2 * ↑(g (x + ↑n * π)))
    simp only [map_mul, conj_ph, Complex.conj_ofReal, map_ofNat, mul_comm (ph _)] at this
    --> this : ∫ (x_1 : ℝ) in 0..2, (starRingEnd ℂ) (Z g x_1 x) * ph (-(π * x_1 * ↑n)) = 2 * ↑(g (x + ↑n * π))
    rw [this, hp]; push_cast; /-> ⊢ 2 * (↑(f (x + ↑n * π)) * ↑(g (x + ↑n * π))) = ↑(f (x + ↑n * π)) * (2 * ↑(g (x + ↑n * π))) -/ ring
  obtain ⟨u, hu, hb⟩ := decay p π
  --> u : ℤ → ℝ;  hu : Summable u;  hb : ∀ (n : ℤ) (x : ℝ), |x| ≤ π → |p (x + ↑n * π)| ≤ u n
  have h2 := intervalIntegral.hasSum_integral_of_dominated_convergence (μ := volume) (a := 0) (b := π)
    (F := fun (n : ℤ) x => 2 * (p (x + n * π) : ℂ)) (fun n _ => 2 * u n)
    (fun n => Continuous.aestronglyMeasurable (by fun_prop)) (fun n => .of_forall fun x hx => by
      --> n : ℤ;  x : ℝ;  hx : x ∈ uIoc 0 π  ⊢ ‖2 * ↑(p (x + ↑n * π))‖ ≤ 2 * u n
      rw [uIoc_of_le Real.pi_pos.le] at hx
      --> hx : x ∈ Ioc 0 π
      simpa using hb n x (by rw [abs_of_pos hx.1]; /-> ⊢ x ≤ π -/ exact hx.2))
    (.of_forall fun _ _ => hu.mul_left _) intervalIntegrable_const (.of_forall fun x _ => h1 x)
  --> h2 : HasSum (fun n => ∫ (t : ℝ) in 0..π, 2 * ↑(p (t + ↑n * π))) (∫ (t : ℝ) in 0..π, ∫ (k : ℝ) in 0..2, (starRingEnd ℂ) (Z g k t) * Z f k t)
  refine h2.unique ?_
  --> ⊢ HasSum (fun n => ∫ (t : ℝ) in 0..π, 2 * ↑(p (t + ↑n * π))) (2 * ↑(∫ (x : ℝ), p x))
  simp only [intervalIntegral.integral_const_mul, intervalIntegral.integral_ofReal]
  --> ⊢ HasSum (fun n => 2 * ↑(∫ (x : ℝ) in 0..π, p (x + ↑n * π))) (2 * ↑(∫ (x : ℝ), p x))
  refine (Complex.hasSum_ofReal.2 ?_).mul_left 2
  --> ⊢ HasSum (fun n => ∫ (x : ℝ) in 0..π, p (x + ↑n * π)) (∫ (x : ℝ), p x)
  have h3 := hasSum_integral_iUnion (μ := volume) (fun _ => measurableSet_Ioc) (pairwise_disjoint_Ioc_add_zsmul (0:ℝ) π) p.integrable.integrableOn
  --> h3 : HasSum (fun n => ∫ (x : ℝ) in Ioc (0 + n • π) (0 + (n + 1) • π), p x) (∫ (x : ℝ) in ⋃ n, Ioc (0 + n • π) (0 + (n + 1) • π), p x)
  rw [iUnion_Ioc_add_zsmul Real.pi_pos, setIntegral_univ] at h3
  --> h3 : HasSum (fun n => ∫ (x : ℝ) in Ioc (0 + n • π) (0 + (n + 1) • π), p x) (∫ (x : ℝ), p x)
  refine h3.congr_fun fun n => ?_
  --> n : ℤ  ⊢ ∫ (x : ℝ) in 0..π, p (x + ↑n * π) = ∫ (x : ℝ) in Ioc (0 + n • π) (0 + (n + 1) • π), p x
  rw [intervalIntegral.integral_comp_add_right (fun x => p x), intervalIntegral.integral_of_le (by linarith [Real.pi_pos])]
  --> ⊢ ∫ (x : ℝ) in Ioc (0 + ↑n * π) (π + ↑n * π), p x ∂volume = ∫ (x : ℝ) in Ioc (0 + n • π) (0 + (n + 1) • π), p x
  congr 3 <;> simp; /-> ⊢ π + ↑n * π = (↑n + 1) * π -/ ring

lemma cmul (z : ℂ) : conj z * z = ((‖z‖ ^ 2 : ℝ) : ℂ) := by rw [Complex.conj_mul']; simp

lemma parseval_wt (v : ℝ → ℝ) (hv : Periodic v π) (h : ∀ x, g x = v x * f x) :
    ∫ k in (0:ℝ)..2, ∫ x in 0..π, v x * ‖Z f k x‖ ^ 2 = 2 * ∫ x, v x * f x ^ 2 := by
  have e : ∀ k x, conj (Z g k x) * Z f k x = ((v x * ‖Z f k x‖ ^ 2 : ℝ) : ℂ) := by
    intro k x
    --> k x : ℝ
    have : Z g k x = v x * Z f k x := by
      unfold Z; rw [← tsum_mul_left]; congr 1; ext n; rw [h, hv.int_mul n x]; push_cast; /-> n : ℤ  ⊢ ph (-(π * k * ↑n)) * (↑(v x) * ↑(f (x + ↑n * π))) = ↑(v x) * (ph (-(π * k * ↑n)) * ↑(f (x + ↑n * π))) -/ ring
    rw [this, map_mul, mul_assoc, cmul]; /-> ⊢ (starRingEnd ℂ) ↑(v x) * ↑(‖Z f k x‖ ^ 2) = ↑(v x * ‖Z f k x‖ ^ 2) -/ simp
  have := parseval f g
  --> this : ∫ (k : ℝ) in 0..2, ∫ (x : ℝ) in 0..π, (starRingEnd ℂ) (Z g k x) * Z f k x = 2 * ↑(∫ (x : ℝ), f x * g x)
  simp only [e, intervalIntegral.integral_ofReal, h] at this
  --> this : ↑(∫ (x : ℝ) in 0..2, ∫ (x_1 : ℝ) in 0..π, v x_1 * ‖Z f x x_1‖ ^ 2) = 2 * ↑(∫ (x : ℝ), f x * (v x * f x))
  norm_cast at this
  --> this : ∫ (x : ℝ) in 0..2, ∫ (x_1 : ℝ) in 0..π, v x_1 * ‖Z f x x_1‖ ^ 2 = 2 * ∫ (x : ℝ), f x * (v x * f x)
  rw [this]; congr 2; ext x; /-> x : ℝ  ⊢ f x * (v x * f x) = v x * f x ^ 2 -/ ring

lemma parseval_sq : ∫ k in (0:ℝ)..2, ∫ x in 0..π, ‖Z f k x‖ ^ 2 = 2 * ∫ x, f x ^ 2 := by
  simpa using parseval_wt f f (fun _ => 1) (fun _ => rfl) (by simp)

@[fun_prop] lemma cont_intg {G : Type} [NormedAddCommGroup G] [NormedSpace ℝ G] {F : ℝ → ℝ → G}
    (h : Continuous fun p : ℝ × ℝ => F p.1 p.2) (a b : ℝ) : Continuous fun k => ∫ x in a..b, F k x :=
  intervalIntegral.continuous_parametric_intervalIntegral_of_continuous' h a b

lemma ortho_iff : HasOrthonormalTranslates f ↔ ∀ k, ∫ x in 0..π, ‖Z f k x‖ ^ 2 = 1 := by
  have key : ∀ n : ℤ, ∫ k in (0:ℝ)..2, ph (π * k * n) * ((∫ x in 0..π, ‖Z f k x‖ ^ 2 : ℝ) : ℂ) =
      2 * ((∫ x, f x * f (x - n * π) : ℝ) : ℂ) := by
    intro n
    --> n : ℤ
    obtain ⟨g, hg⟩ : ∃ g : 𝓢(ℝ, ℝ), ∀ x, g x = f (x - n * π) := ⟨SchwartzMap.compSubConstCLM ℝ (n * π) f, fun _ => rfl⟩
    have e : ∀ k x, conj (Z g k x) * Z f k x = ph (π * k * n) * ((‖Z f k x‖ ^ 2 : ℝ) : ℂ) := by
      intro k x
      --> k x : ℝ
      have : Z g k x = Z f k (x + (-n : ℤ) * π) := by
        unfold Z; congr 1; ext m; rw [hg]; push_cast; /-> m : ℤ  ⊢ ph (-(π * k * ↑m)) * ↑(f (x + ↑m * π - ↑n * π)) = ph (-(π * k * ↑m)) * ↑(f (x + -↑n * π + ↑m * π)) -/ ring_nf
      rw [this, Z_shift, map_mul, mul_assoc, cmul, conj_ph]; /-> ⊢ ph (-(π * k * ↑(-n))) * ↑(‖Z f k x‖ ^ 2) = ph (π * k * ↑n) * ↑(‖Z f k x‖ ^ 2) -/ simp
    simpa only [e, hg, intervalIntegral.integral_const_mul, intervalIntegral.integral_ofReal] using parseval f g
  constructor
  --> ⊢ HasOrthonormalTranslates f → ∀ (k : ℝ), ∫ (x : ℝ) in 0..π, ‖Z f k x‖ ^ 2 = 1
  · intro h k
    --> h : HasOrthonormalTranslates f;  k : ℝ
    have := four_uniq (f := fun k => ((∫ x in 0..π, ‖Z f k x‖ ^ 2 : ℝ) : ℂ)) (g := fun _ => 1) (by fun_prop) continuous_const
      (fun k => by simp only [Z_per]) (fun _ => rfl) (fun n => by
        --> n : ℤ
        --> ⊢ ∫ (k : ℝ) in 0..2, ph (π * k * ↑n) * ↑(∫ (x : ℝ) in 0..π, ‖Z f k x‖ ^ 2) = ∫ (k : ℝ) in 0..2, ph (π * k * ↑n) * 1
        rw [key, h n]; simp only [mul_one, ph_int]; split_ifs <;> simp) k
    --> this : ↑(∫ (x : ℝ) in 0..π, ‖Z f k x‖ ^ 2) = 1
    exact_mod_cast this
  --> ⊢ (∀ (k : ℝ), ∫ (x : ℝ) in 0..π, ‖Z f k x‖ ^ 2 = 1) → HasOrthonormalTranslates f
  · intro h n
    --> h : ∀ (k : ℝ), ∫ (x : ℝ) in 0..π, ‖Z f k x‖ ^ 2 = 1;  n : ℤ
    --> ⊢ ∫ (x : ℝ), f x * f (x - ↑n * π) = if n = 0 then 1 else 0
    have := key n
    --> this : ∫ (k : ℝ) in 0..2, ph (π * k * ↑n) * ↑(∫ (x : ℝ) in 0..π, ‖Z f k x‖ ^ 2) = 2 * ↑(∫ (x : ℝ), f x * f (x - ↑n * π))
    simp only [h, Complex.ofReal_one, mul_one, ph_int] at this
    --> this : (if n = 0 then 2 else 0) = 2 * ↑(∫ (x : ℝ), f x * f (x - ↑n * π))
    split_ifs at this ⊢ <;> norm_cast at this <;> push_cast at this <;> linarith

lemma pot_per : Periodic potential π := fun x => by simp [potential, mul_add]
@[fun_prop] lemma pot_cont : Continuous potential := by unfold potential; /-> ⊢ Continuous fun x => long * Real.sin x ^ 2 + short * Real.sin (2 * x) ^ 2 -/ fun_prop

lemma energy_eq (h : ∀ x, g x = deriv f x) :
    2 * energy f = ∫ k in (0:ℝ)..2, ∫ x in 0..π, (‖Z g k x‖ ^ 2 + potential x * ‖Z f k x‖ ^ 2) := by
  have ts : HasTemperateGrowth Real.sin := ⟨Real.contDiff_sin, fun n => ⟨0, 1, fun x => by
    --> n : ℕ;  x : ℝ  ⊢ ‖iteratedFDeriv ℝ n Real.sin x‖ ≤ 1 * (1 + ‖x‖) ^ 0
    simpa [norm_iteratedFDeriv_eq_norm_iteratedDeriv] using Real.abs_iteratedDeriv_sin_le_one n x⟩⟩
  have tv : HasTemperateGrowth potential := by
    have t2 : HasTemperateGrowth fun x : ℝ => Real.sin (2 * x) := ts.comp (by fun_prop)
    exact ((HasTemperateGrowth.const long).mul (ts.pow 2)).add ((HasTemperateGrowth.const short).mul (t2.pow 2))
  obtain ⟨p, hp⟩ : ∃ p : 𝓢(ℝ, ℝ), ∀ x, p x = potential x * f x := ⟨SchwartzMap.smulLeftCLM ℝ potential f, fun x => by simp [tv]⟩
  have it : ∀ a b : 𝓢(ℝ, ℝ), Integrable fun x => a x * b x := fun a b =>
    (SchwartzMap.smulLeftCLM ℝ a b).integrable.congr (.of_forall fun x => by simp [a.hasTemperateGrowth])
  have e : ∀ k, ∫ x in 0..π, (‖Z g k x‖ ^ 2 + potential x * ‖Z f k x‖ ^ 2) =
      (∫ x in 0..π, ‖Z g k x‖ ^ 2) + ∫ x in 0..π, potential x * ‖Z f k x‖ ^ 2 := fun k =>
    intervalIntegral.integral_add (Continuous.intervalIntegrable (by fun_prop) _ _) (Continuous.intervalIntegrable (by fun_prop) _ _)
  simp only [e, energy, ← h]
  --> ⊢ 2 * ∫ (x : ℝ), g x ^ 2 + potential x * f x ^ 2 = ∫ (k : ℝ) in 0..2, (∫ (x : ℝ) in 0..π, ‖Z g k x‖ ^ 2) + ∫ (x : ℝ) in 0..π, potential x * ‖Z f k x‖ ^ 2
  rw [intervalIntegral.integral_add (Continuous.intervalIntegrable (by fun_prop) _ _) (Continuous.intervalIntegrable (by fun_prop) _ _),
    parseval_sq, parseval_wt f p _ pot_per hp, integral_add, mul_add]
  --> ⊢ Integrable (fun x => g x ^ 2) volume
  · simpa [sq] using it g g
  --> ⊢ Integrable (fun x => potential x * f x ^ 2) volume
  · simpa [sq, hp, mul_assoc] using it p f
end

/-! ## Smooth quasi-periodic families are transforms of Schwartz functions -/

def Sm (F : ℝ → ℝ → ℂ) : Prop := ContDiff ℝ ∞ (uncurry F)
def Dk (F : ℝ → ℝ → ℂ) (k x : ℝ) : ℂ := fderiv ℝ (uncurry F) (k, x) (1, 0)
def Dx (F : ℝ → ℝ → ℂ) (k x : ℝ) : ℂ := fderiv ℝ (uncurry F) (k, x) (0, 1)

section
variable {F : ℝ → ℝ → ℂ}
lemma Sm.dk (h : Sm F) : Sm (Dk F) := (ContDiff.fderiv_right h (by simp)).clm_apply contDiff_const
lemma Sm.dx (h : Sm F) : Sm (Dx F) := (ContDiff.fderiv_right h (by simp)).clm_apply contDiff_const
lemma Sm.ct (h : Sm F) : Continuous (uncurry F) := ContDiff.continuous h
lemma Sm.hk (h : Sm F) (k x : ℝ) : HasDerivAt (F · x) (Dk F k x) k :=
  (ContDiff.differentiable h (by simp) (k, x)).hasFDerivAt.comp_hasDerivAt (f := fun k => (k, x)) k ((hasDerivAt_id k).prodMk (hasDerivAt_const k x))
lemma Sm.hx (h : Sm F) (k x : ℝ) : HasDerivAt (F k) (Dx F k x) x :=
  (ContDiff.differentiable h (by simp) (k, x)).hasFDerivAt.comp_hasDerivAt (f := fun x => (k, x)) x ((hasDerivAt_const x k).prodMk (hasDerivAt_id x))
lemma Sm.comm (h : Sm F) : Dx (Dk F) = Dk (Dx F) := by
  ext k x
  --> k x : ℝ  ⊢ Dx (Dk F) k x = Dk (Dx F) k x
  have d : DifferentiableAt ℝ (fderiv ℝ (uncurry F)) (k, x) := (ContDiff.fderiv_right (m := 1) h (by norm_cast)).differentiable (by simp) _
  change fderiv ℝ (fun p => fderiv ℝ (uncurry F) p (1, 0)) (k, x) (0, 1) = fderiv ℝ (fun p => fderiv ℝ (uncurry F) p (0, 1)) (k, x) (1, 0)
  rw [fderiv_clm_apply d (differentiableAt_const _), fderiv_clm_apply d (differentiableAt_const _)]
  --> ⊢ (fderiv ℝ (uncurry F) (k, x) ∘SL fderiv ℝ (fun x => (1, 0)) (k, x) + (fderiv ℝ (fderiv ℝ (uncurry F)) (k, x)).flip (1, 0)) (0, 1) = (fderiv ℝ (uncurry F) (k, x) ∘SL fderiv ℝ (fun x => (0, 1)) (k, x) + (fderiv ℝ (fderiv ℝ (uncurry F)) (k, x)).flip (0, 1)) (1, 0)
  simpa using (ContDiff.contDiffAt (x := (k, x)) h).isSymmSndFDerivAt (by simp; norm_cast) (0, 1) (1, 0)

structure QP (F : ℝ → ℝ → ℂ) : Prop where
  sm : Sm F
  per : ∀ k x, F (k + 2) x = F k x
  qp : ∀ k x, F k (x + π) = ph (π * k) * F k x

/-- The position operator. -/
def Xop (F : ℝ → ℝ → ℂ) (k x : ℝ) : ℂ := x * F k x + I * Dk F k x

lemma QP.dx (h : QP F) : QP (Dx F) := by
  refine ⟨h.sm.dx, fun k x => ?_, fun k x => ?_⟩
  --> k x : ℝ  ⊢ Dx F (k + 2) x = Dx F k x
  · have := h.sm.hx (k + 2) x
    --> this : HasDerivAt (F (k + 2)) (Dx F (k + 2) x) x
    rw [funext (h.per k)] at this
    --> this : HasDerivAt (F k) (Dx F (k + 2) x) x
    exact this.unique (h.sm.hx k x)
  --> k x : ℝ  ⊢ Dx F k (x + π) = ph (π * k) * Dx F k x
  · have := (h.sm.hx k (x + π)).comp_add_const x π
    --> this : HasDerivAt (fun x => F k (x + π)) (Dx F k (x + π)) x
    simp only [h.qp] at this
    --> this : HasDerivAt (fun x => ph (π * k) * F k x) (Dx F k (x + π)) x
    exact this.unique ((h.sm.hx k x).const_mul _)

lemma QP.xop (h : QP F) : QP (Xop F) := by
  refine ⟨((Complex.ofRealCLM.contDiff.comp contDiff_snd).mul h.sm).add (contDiff_const.mul h.sm.dk), fun k x => ?_, fun k x => ?_⟩
  --> k x : ℝ  ⊢ Xop F (k + 2) x = Xop F k x
  · have := (h.sm.hk (k + 2) x).comp_add_const k 2
    --> this : HasDerivAt (fun x_1 => F (x_1 + 2) x) (Dk F (k + 2) x) k
    simp only [h.per] at this
    --> this : HasDerivAt (fun x_1 => F x_1 x) (Dk F (k + 2) x) k
    simp only [Xop, h.per, this.unique (h.sm.hk k x)]
  --> k x : ℝ  ⊢ Xop F k (x + π) = ph (π * k) * Xop F k x
  · have := h.sm.hk k (x + π)
    --> this : HasDerivAt (fun x_1 => F x_1 (x + π)) (Dk F k (x + π)) k
    simp only [h.qp] at this
    --> this : HasDerivAt (fun x_1 => ph (π * x_1) * F x_1 x) (Dk F k (x + π)) k
    simp only [Xop, h.qp, this.unique ((ph_deriv ((hasDerivAt_id' k).const_mul π)).fun_mul (h.sm.hk k x))]
    --> ⊢ ↑(x + π) * (ph (π * k) * F k x) + I * (ph (π * k) * (↑(π * 1) * I) * F k x + ph (π * k) * Dk F k x) = ph (π * k) * (↑x * F k x + I * Dk F k x)
    push_cast
    --> ⊢ (↑x + ↑π) * (ph (π * k) * F k x) + I * (ph (π * k) * (↑π * 1 * I) * F k x + ph (π * k) * Dk F k x) = …
    linear_combination π * ph (π * k) * F k x * Complex.I_sq

lemma QP.shift (h : QP F) (k x : ℝ) (n : ℤ) : F k (x + n * π) = ph (π * k * n) * F k x := by
  have p : Periodic (fun x => ph (-(k * x)) * F k x) π := fun x => by
    --> ⊢ (fun x => ph (-(k * x)) * F k x) (x + π) = (fun x => ph (-(k * x)) * F k x) x
    simp only [h.qp, ← mul_assoc, ← ph_add]; /-> ⊢ ph (-(k * (x + π)) + π * k) * F k x = ph (-(k * x)) * F k x -/ ring_nf
  have := congrArg (ph (k * (x + n * π)) * ·) (p.int_mul n x)
  --> this : ph (k * (x + ↑n * π)) * (ph (-(k * (x + ↑n * π))) * F k (x + ↑n * π)) = ph (k * (x + ↑n * π)) * (ph (-(k * x)) * F k x)
  simp only [← mul_assoc, ← ph_add, add_neg_cancel, ph_zero, one_mul] at this
  --> this : F k (x + ↑n * π) = ph (k * (x + ↑n * π) + -(k * x)) * F k x
  rw [this]; /-> ⊢ ph (k * (x + ↑n * π) + -(k * x)) * F k x = ph (π * k * ↑n) * F k x -/ ring_nf

def avg (F : ℝ → ℝ → ℂ) (x : ℝ) : ℂ := ∫ k in (0:ℝ)..2, F k x

lemma QP.bdd (m : ℕ) : ∀ {F}, QP F → ∃ C, ∀ x : ℝ, ‖x‖ ^ m * ‖avg F x‖ ≤ C := by
  induction m with
  | zero =>
    --> ⊢ ∀ {F : ℝ → ℝ → ℂ}, QP F → ∃ C, ∀ (x : ℝ), ‖x‖ ^ 0 * ‖avg F x‖ ≤ C
    intro F h
    --> F : ℝ → ℝ → ℂ;  h : QP F
    have c := h.sm.ct
    --> c : Continuous (uncurry F)
    have p : Periodic (fun x => ∫ k in (0:ℝ)..2, ‖F k x‖) π := fun x => by simp [h.qp]
    obtain ⟨C, hC⟩ := (p.compact_of_continuous Real.pi_ne_zero (by fun_prop)).bddAbove
    --> C : ℝ;  hC : C ∈ upperBounds (range fun x => ∫ (k : ℝ) in 0..2, ‖F k x‖)
    exact ⟨C, fun x => by simpa [avg] using (intervalIntegral.norm_integral_le_integral_norm zero_le_two).trans (hC ⟨x, rfl⟩)⟩
  | succ m ih =>
    --> ih : ∀ {F : ℝ → ℝ → ℂ}, QP F → ∃ C, ∀ (x : ℝ), ‖x‖ ^ m * ‖avg F x‖ ≤ C
    --> ⊢ ∀ {F : ℝ → ℝ → ℂ}, QP F → ∃ C, ∀ (x : ℝ), ‖x‖ ^ (m + 1) * ‖avg F x‖ ≤ C
    intro F h
    --> F : ℝ → ℝ → ℂ;  h : QP F
    obtain ⟨C, hC⟩ := ih h.xop
    --> C : ℝ;  hC : ∀ (x : ℝ), ‖x‖ ^ m * ‖avg (Xop F) x‖ ≤ C
    refine ⟨C, fun x => le_trans (le_of_eq ?_) (hC x)⟩
    --> x : ℝ  ⊢ ‖x‖ ^ (m + 1) * ‖avg F x‖ = ‖x‖ ^ m * ‖avg (Xop F) x‖
    have c := h.sm.ct
    --> c : Continuous (uncurry F)
    have c' := h.sm.dk.ct
    --> c' : Continuous (uncurry (Dk F))
    have : avg (Xop F) x = x * avg F x := by
      simp only [avg, Xop]
      --> ⊢ ∫ (k : ℝ) in 0..2, ↑x * F k x + I * Dk F k x = ↑x * ∫ (k : ℝ) in 0..2, F k x
      rw [intervalIntegral.integral_add (Continuous.intervalIntegrable (by fun_prop) _ _) (Continuous.intervalIntegrable (by fun_prop) _ _)]
      --> ⊢ (∫ (x_1 : ℝ) in 0..2, ↑x * F x_1 x) + ∫ (x_1 : ℝ) in 0..2, I * Dk F x_1 x = ↑x * ∫ (k : ℝ) in 0..2, F k x
      simp only [intervalIntegral.integral_const_mul]
      --> ⊢ (↑x * ∫ (x_1 : ℝ) in 0..2, F x_1 x) + I * ∫ (x_1 : ℝ) in 0..2, Dk F x_1 x = ↑x * ∫ (x_1 : ℝ) in 0..2, F x_1 x
      rw [ftc (h.sm.hk · x) (by fun_prop), ← h.per 0 x]; /-> ⊢ (↑x * ∫ (x_1 : ℝ) in 0..2, F x_1 x) + I * (F 2 x - F (0 + 2) x) = ↑x * ∫ (x_1 : ℝ) in 0..2, F x_1 x -/ simp
    rw [this]; /-> ⊢ ‖x‖ ^ (m + 1) * ‖avg F x‖ = ‖x‖ ^ m * ‖↑x * avg F x‖ -/ simp [pow_succ, mul_assoc]

lemma QP.iter (n : ℕ) : ∀ {F}, QP F → ∃ G, QP G ∧ iteratedDeriv n (avg F) = avg G := by
  induction n with
  --> ⊢ ∀ {F : ℝ → ℝ → ℂ}, QP F → ∃ G, QP G ∧ iteratedDeriv 0 (avg F) = avg G
  | zero => exact fun h => ⟨_, h, by simp⟩
  | succ n ih =>
    --> ih : ∀ {F : ℝ → ℝ → ℂ}, QP F → ∃ G, QP G ∧ iteratedDeriv n (avg F) = avg G
    --> ⊢ ∀ {F : ℝ → ℝ → ℂ}, QP F → ∃ G, QP G ∧ iteratedDeriv (n + 1) (avg F) = avg G
    intro F h
    --> F : ℝ → ℝ → ℂ;  h : QP F
    obtain ⟨G, hG, e⟩ := ih h
    --> G : ℝ → ℝ → ℂ;  hG : QP G;  e : iteratedDeriv n (avg F) = avg G
    refine ⟨_, hG.dx, ?_⟩
    --> ⊢ iteratedDeriv (n + 1) (avg F) = avg (Dx G)
    rw [iteratedDeriv_succ, e]; ext x
    --> x : ℝ  ⊢ deriv (avg G) x = avg (Dx G) x
    exact (hasDerivAt_intg (F := fun x k => G k x) (F' := fun x k => Dx G k x) (hG.sm.ct.comp continuous_swap)
      (hG.sm.dx.ct.comp continuous_swap) (fun x k => hG.sm.hx k x) 0 2 x).deriv

lemma QP.surj (h : QP F) (cj : ∀ k x, conj (F k x) = F (-k) x) : ∃ w, Z w = F := by
  let W : 𝓢(ℝ, ℂ) := ⟨avg F, contDiff_infty.2 fun n => contDiff_intg 0 2 n (F := fun x k => F k x)
    ((contDiff_infty.1 h.sm n).comp (contDiff_snd.prodMk contDiff_fst)), fun m n => by
      --> m n : ℕ  ⊢ ∃ C, ∀ (x : ℝ), ‖x‖ ^ m * ‖iteratedFDeriv ℝ n (avg F) x‖ ≤ C
      obtain ⟨G, hG, e⟩ := h.iter n
      --> G : ℝ → ℝ → ℂ;  hG : QP G;  e : iteratedDeriv n (avg F) = avg G
      simpa only [norm_iteratedFDeriv_eq_norm_iteratedDeriv, e] using hG.bdd m⟩
  obtain ⟨w, hw⟩ : ∃ w : 𝓢(ℝ, ℝ), ∀ x, w x = (1 / 2) * (avg F x).re :=
    ⟨(1 / 2 : ℝ) • SchwartzMap.postcompCLM Complex.reCLM W, fun _ => rfl⟩
  have c := h.sm.ct
  --> c : Continuous (uncurry F)
  have e : ∀ x, 2 * (w x : ℂ) = avg F x := by
    intro x
    --> x : ℝ
    have : conj (avg F x) = avg F x := by
      rw [avg, ← intervalIntegral.intervalIntegral_conj]
      --> ⊢ ∫ (x_1 : ℝ) in 0..2, (starRingEnd ℂ) (F x_1 x) = ∫ (k : ℝ) in 0..2, F k x
      simp only [cj, ← h.per (-_) x, neg_add_eq_sub]
      --> ⊢ ∫ (x_1 : ℝ) in 0..2, F (2 - x_1) x = ∫ (k : ℝ) in 0..2, F k x
      rw [intervalIntegral.integral_comp_sub_left (F · x)]; /-> ⊢ ∫ (x_1 : ℝ) in 2 - 2..2 - 0, F x_1 x = ∫ (k : ℝ) in 0..2, F k x -/ simp
    rw [hw]; push_cast; rw [Complex.conj_eq_iff_re.1 this]; /-> ⊢ 2 * (1 / 2 * avg F x) = avg F x -/ ring
  refine ⟨w, funext₂ fun k x => four_uniq (f := (Z w · x)) (g := (F · x)) (by fun_prop) (by fun_prop) (Z_per w · x) (h.per · x) (fun n => ?_) k⟩
  --> k x : ℝ;  n : ℤ
  --> ⊢ ∫ (k : ℝ) in 0..2, ph (π * k * ↑n) * Z w k x = ∫ (k : ℝ) in 0..2, ph (π * k * ↑n) * F k x
  rw [Z_coef, e]; /-> ⊢ avg F (x + ↑n * π) = ∫ (k : ℝ) in 0..2, ph (π * k * ↑n) * F k x -/ simp only [avg, h.shift]
end

/-! ## The least spread is the mean of the quantum metric -/

/-- A smooth, periodic, symmetric choice of the lowest band's Bloch waves. -/
structure Bloch where
  ψ : ℝ → ℝ → ℂ
  En : ℝ → ℝ
  qp : QP ψ
  smE : ContDiff ℝ ∞ En
  sol : ∀ k, Sol (fun x => potential x - En k) (ψ k) (Dx ψ k)
  cj : ∀ k x, conj (ψ k x) = ψ (-k) x
  par : ∀ k x, ψ k (-x) = conj (ψ k x)
  nrm : ∀ k, ∫ x in 0..π, ‖ψ k x‖ ^ 2 = 1
  ne : ∀ k, ψ k 0 ≠ 0
  en : ∀ k, ∫ x in 0..π, (‖Dx ψ k x‖ ^ 2 + potential x * ‖ψ k x‖ ^ 2) = En k
  ground : ∀ k (f f' : ℝ → ℂ), (∀ x, HasDerivAt f (f' x) x) → Continuous f' → f π = ph (π * k) * f 0 →
    ∫ x in 0..π, ‖f x‖ ^ 2 = 1 → En k ≤ ∫ x in 0..π, (‖f' x‖ ^ 2 + potential x * ‖f x‖ ^ 2) ∧
      (∫ x in 0..π, (‖f' x‖ ^ 2 + potential x * ‖f x‖ ^ 2) ≤ En k → ∀ x ∈ Icc 0 π, f x = f 0 / ψ k 0 * ψ k x)

namespace Bloch
variable (B : Bloch)
def g (k : ℝ) : ℝ := ∫ x in 0..π, ‖Xop B.ψ k x‖ ^ 2
def Om : ℝ := (∫ k in (0:ℝ)..2, B.g k) / 2

lemma g_cont : Continuous B.g := by have := B.qp.xop.sm.ct; unfold g; /-> this : Continuous (uncurry (Xop B.ψ))  ⊢ Continuous fun k => ∫ (x : ℝ) in 0..π, ‖Xop B.ψ k x‖ ^ 2 -/ fun_prop

lemma dnorm (k : ℝ) : ∫ x in 0..π, (conj (Dk B.ψ k x) * B.ψ k x + conj (B.ψ k x) * Dk B.ψ k x) = 0 := by
  have c := B.qp.sm.ct
  --> c : Continuous (uncurry B.ψ)
  have c' := B.qp.sm.dk.ct
  --> c' : Continuous (uncurry (Dk B.ψ))
  have := hasDerivAt_intg (F := fun k x => conj (B.ψ k x) * B.ψ k x)
    (F' := fun k x => conj (Dk B.ψ k x) * B.ψ k x + conj (B.ψ k x) * Dk B.ψ k x) (by unfold uncurry; fun_prop) (by unfold uncurry; /-> ⊢ Continuous fun a => (fun k x => …) a.1 a.2 -/ fun_prop)
    (fun k x => (B.qp.sm.hk k x).star.fun_mul (B.qp.sm.hk k x)) 0 π k
  --> this : HasDerivAt (fun k => ∫ (x : ℝ) in 0..π, (starRingEnd ℂ) (B.ψ k x) * B.ψ k x) (∫ (x : ℝ) in 0..π, (starRingEnd ℂ) (Dk B.ψ k x) * B.ψ k x + (starRingEnd ℂ) (B.ψ k x) * Dk B.ψ k x) k
  simp only [cmul, intervalIntegral.integral_ofReal, B.nrm] at this
  --> this : HasDerivAt (fun k => ↑1) … k
  exact this.unique (hasDerivAt_const _ _)

lemma berry (k : ℝ) : ∫ x in 0..π, conj (B.ψ k x) * Xop B.ψ k x = 0 := by
  have c := B.qp.sm.ct
  --> c : Continuous (uncurry B.ψ)
  have c' := B.qp.xop.sm.ct
  --> c' : Continuous (uncurry (Xop B.ψ))
  let h : ℝ → ℂ := fun x => conj (B.ψ k x) * Xop B.ψ k x
  have hc : Continuous h := by simp only [h]; /-> ⊢ Continuous fun x => (starRingEnd ℂ) (B.ψ k x) * Xop B.ψ k x -/ fun_prop
  have e : ∀ x, h x + h (π - x) = I * (conj (Dk B.ψ k x) * B.ψ k x + conj (B.ψ k x) * Dk B.ψ k x) := by
    intro x
    --> x : ℝ
    have d := B.qp.sm.hk k (-x)
    --> d : HasDerivAt (fun x_1 => B.ψ x_1 (-x)) (Dk B.ψ k (-x)) k
    simp only [B.par] at d
    --> d : HasDerivAt (fun x_1 => (starRingEnd ℂ) (B.ψ x_1 x)) (Dk B.ψ k (-x)) k
    have d : Dk B.ψ k (-x) = conj (Dk B.ψ k x) := d.unique (B.qp.sm.hk k x).star
    have : h (π - x) = h (-x) := by
      simp only [h, ← neg_add_eq_sub, B.qp.qp, B.qp.xop.qp, map_mul]
      --> ⊢ (starRingEnd ℂ) (ph (π * k)) * (starRingEnd ℂ) (B.ψ k (-x)) * (ph (π * k) * Xop B.ψ k (-x)) = (starRingEnd ℂ) (B.ψ k (-x)) * Xop B.ψ k (-x)
      linear_combination conj (B.ψ k (-x)) * Xop B.ψ k (-x) * ph_mul_conj (π * k)
    rw [this]; simp only [h, Xop, B.par, d, Complex.conj_conj]; push_cast; /-> ⊢ (starRingEnd ℂ) (B.ψ k x) * (↑x * B.ψ k x + I * Dk B.ψ k x) + B.ψ k x * (-↑x * (starRingEnd ℂ) (B.ψ k x) + I * (starRingEnd ℂ) (Dk B.ψ k x)) = … -/ ring
  have := intervalIntegral.integral_add (μ := volume) (hc.intervalIntegrable 0 π) (Continuous.intervalIntegrable (u := fun x => h (π - x)) (by fun_prop) 0 π)
  --> this : ∫ (x : ℝ) in 0..π, h x + h (π - x) = (∫ (x : ℝ) in 0..π, h x) + ∫ (x : ℝ) in 0..π, h (π - x)
  simp only [e, intervalIntegral.integral_const_mul, dnorm, intervalIntegral.integral_comp_sub_left h, sub_self, sub_zero] at this
  --> this : I * 0 = (∫ (x : ℝ) in 0..π, h x) + ∫ (x : ℝ) in 0..π, h x
  change ∫ x in 0..π, h x = 0
  linear_combination - this / 2

lemma exists_deriv (f : 𝓢(ℝ, ℝ)) : ∃ g : 𝓢(ℝ, ℝ), ∀ x, g x = deriv f x := ⟨SchwartzMap.derivCLM ℝ ℝ f, fun _ => rfl⟩

lemma exists_mul (f : 𝓢(ℝ, ℝ)) (c : ℝ) : ∃ g : 𝓢(ℝ, ℝ), ∀ x, g x = (x - c) * f x := by
  have : HasTemperateGrowth fun x : ℝ => x - c := by fun_prop
  exact ⟨SchwartzMap.smulLeftCLM ℝ (fun x => x - c) f, fun x => by simp [this]⟩

lemma Z_bc (f : 𝓢(ℝ, ℝ)) (k : ℝ) : Z f k π = ph (π * k) * Z f k 0 := by simpa using Z_shift f k 0 1

lemma best : ∃ w, IsWannier w ∧ 2 * energy w = (∫ k in (0:ℝ)..2, B.En k) ∧ ∫ x, (x - 0) ^ 2 * w x ^ 2 = B.Om := by
  obtain ⟨w, hw⟩ := B.qp.surj B.cj
  --> w : 𝓢(ℝ, ℝ);  hw : Z w = B.ψ
  obtain ⟨w', h'⟩ := exists_deriv w
  --> w' : 𝓢(ℝ, ℝ);  h' : ∀ (x : ℝ), w' x = deriv (⇑w) x
  obtain ⟨p, hp⟩ := exists_mul w 0
  --> p : 𝓢(ℝ, ℝ);  hp : ∀ (x : ℝ), p x = (x - 0) * w x
  have e : 2 * energy w = ∫ k in (0:ℝ)..2, B.En k := by
    have : ∀ k x, Z w' k x = Dx B.ψ k x := fun k x => (hw ▸ Z_dx w w' h' k x).unique (B.qp.sm.hx k x)
    simp only [energy_eq w w' h', this, hw, B.en]
  refine ⟨w, ⟨(ortho_iff w).2 (hw ▸ B.nrm), fun v hv => ?_⟩, e, ?_⟩
  --> v : 𝓢(ℝ, ℝ);  hv : HasOrthonormalTranslates v  ⊢ energy w ≤ energy v
  · obtain ⟨v', g'⟩ := exists_deriv v
    --> v' : 𝓢(ℝ, ℝ);  g' : ∀ (x : ℝ), v' x = deriv (⇑v) x
    suffices 2 * energy w ≤ 2 * energy v by linarith
    rw [e, energy_eq v v' g']
    --> ⊢ ∫ (k : ℝ) in 0..2, B.En k ≤ ∫ (k : ℝ) in 0..2, ∫ (x : ℝ) in 0..π, ‖Z v' k x‖ ^ 2 + potential x * ‖Z v k x‖ ^ 2
    exact intervalIntegral.integral_mono zero_le_two (B.smE.continuous.intervalIntegrable _ _) (Continuous.intervalIntegrable (by fun_prop) _ _)
      fun k => (B.ground k _ _ (Z_dx v v' g' k) (by fun_prop) (Z_bc v k) ((ortho_iff v).1 hv k)).1
  --> ⊢ ∫ (x : ℝ), (x - 0) ^ 2 * w x ^ 2 = B.Om
  · have : ∀ k x, Z p k x = Xop B.ψ k x := fun k x => by
      --> k x : ℝ  ⊢ Z p k x = Xop B.ψ k x
      have := (hw ▸ Z_dk w p 0 hp k x).unique (B.qp.sm.hk k x)
      --> this : -I * (Z p k x - (↑x - ↑0) * B.ψ k x) = Dk B.ψ k x
      rw [Xop, ← this]; push_cast
      --> ⊢ Z p k x = ↑x * B.ψ k x + I * (-I * (Z p k x - (↑x - 0) * B.ψ k x))
      linear_combination (Z p k x - x * B.ψ k x) * Complex.I_sq
    have h := parseval_sq p
    --> h : ∫ (k : ℝ) in 0..2, ∫ (x : ℝ) in 0..π, ‖Z p k x‖ ^ 2 = 2 * ∫ (x : ℝ), p x ^ 2
    simp only [this, hp, mul_pow] at h
    --> h : ∫ (k : ℝ) in 0..2, ∫ (x : ℝ) in 0..π, ‖Xop B.ψ k x‖ ^ 2 = 2 * ∫ (x : ℝ), (x - 0) ^ 2 * w x ^ 2
    simp only [Om, g, h]; /-> ⊢ ∫ (x : ℝ), (x - 0) ^ 2 * w x ^ 2 = (2 * ∫ (x : ℝ), (x - 0) ^ 2 * w x ^ 2) / 2 -/ ring

lemma lower {w} (hw : IsWannier w) (c : ℝ) : B.Om ≤ ∫ x, (x - c) ^ 2 * w x ^ 2 := by
  obtain ⟨w0, h0, e0, -⟩ := B.best
  --> w0 : 𝓢(ℝ, ℝ);  h0 : IsWannier w0;  e0 : 2 * energy w0 = ∫ (k : ℝ) in 0..2, B.En k
  obtain ⟨w', h'⟩ := exists_deriv w
  --> w' : 𝓢(ℝ, ℝ);  h' : ∀ (x : ℝ), w' x = deriv (⇑w) x
  obtain ⟨p, hp⟩ := exists_mul w c
  --> p : 𝓢(ℝ, ℝ);  hp : ∀ (x : ℝ), p x = (x - c) * w x
  have n1 := (ortho_iff w).1 hw.1
  --> n1 : ∀ (k : ℝ), ∫ (x : ℝ) in 0..π, ‖Z w k x‖ ^ 2 = 1
  have gr := fun k => B.ground k _ _ (Z_dx w w' h' k) (by fun_prop) (Z_bc w k) (n1 k)
  --> gr : ∀ (k : ℝ), B.En k ≤ ∫ (x : ℝ) in 0..π, ‖Z w' k x‖ ^ 2 + potential x * ‖Z w k x‖ ^ 2 ∧ (∫ (x : ℝ) in 0..π, ‖Z w' k x‖ ^ 2 + potential x * ‖Z w k x‖ ^ 2 ≤ B.En k → ∀ x ∈ Icc 0 π, Z w k x = Z w k 0 / B.ψ k 0 * B.ψ k x)
  let α : ℝ → ℂ := fun k => Z w k 0 / B.ψ k 0
  have hα : ∀ k ∈ Icc (0:ℝ) 2, ∀ x ∈ Icc 0 π, Z w k x = α k * B.ψ k x := by
    intro k hk
    --> k : ℝ;  hk : k ∈ Icc 0 2
    refine (gr k).2 (not_lt.1 fun hlt => ?_)
    --> hlt : B.En k < ∫ (x : ℝ) in 0..π, ‖Z w' k x‖ ^ 2 + potential x * ‖Z w k x‖ ^ 2  ⊢ False
    have := intervalIntegral.integral_lt_integral_of_continuousOn_of_le_of_exists_lt two_pos B.smE.continuous.continuousOn
      (Continuous.continuousOn (by fun_prop)) (fun k _ => (gr k).1) ⟨k, hk, hlt⟩
    --> this : ∫ (x : ℝ) in 0..2, B.En x < ∫ (x : ℝ) in 0..2, ∫ (x_1 : ℝ) in 0..π, ‖Z w' x x_1‖ ^ 2 + potential x_1 * ‖Z w x x_1‖ ^ 2
    rw [← energy_eq w w' h', ← e0] at this
    --> this : 2 * energy w0 < 2 * energy w
    linarith [hw.2 w0 h0.1]
  have h := parseval_sq p
  --> h : ∫ (k : ℝ) in 0..2, ∫ (x : ℝ) in 0..π, ‖Z p k x‖ ^ 2 = 2 * ∫ (x : ℝ), p x ^ 2
  simp only [hp, mul_pow] at h
  --> h : ∫ (k : ℝ) in 0..2, ∫ (x : ℝ) in 0..π, ‖Z p k x‖ ^ 2 = 2 * ∫ (x : ℝ), (x - c) ^ 2 * w x ^ 2
  rw [Om, div_le_iff₀' two_pos, ← h]
  --> ⊢ ∫ (k : ℝ) in 0..2, B.g k ≤ ∫ (k : ℝ) in 0..2, ∫ (x : ℝ) in 0..π, ‖Z p k x‖ ^ 2
  refine intervalIntegral.integral_mono_on_of_le_Ioo zero_le_two (B.g_cont.intervalIntegrable _ _) (Continuous.intervalIntegrable (by fun_prop) _ _) fun k hk => ?_
  --> k : ℝ;  hk : k ∈ Ioo 0 2  ⊢ B.g k ≤ ∫ (x : ℝ) in 0..π, ‖Z p k x‖ ^ 2
  obtain ⟨α', dα⟩ : ∃ α', HasDerivAt α α' k := ⟨_, (Z_dk w p c hp k 0).div (B.qp.sm.hk k 0) (B.ne k)⟩
  clear_value α
  have a1 : ‖α k‖ ^ 2 = 1 := by
    rw [← n1 k, intervalIntegral.integral_congr (g := fun x => ‖α k‖ ^ 2 * ‖B.ψ k x‖ ^ 2), intervalIntegral.integral_const_mul, B.nrm, mul_one]
    --> ⊢ EqOn (fun x => ‖Z w k x‖ ^ 2) (fun x => ‖α k‖ ^ 2 * ‖B.ψ k x‖ ^ 2) (uIcc 0 π)
    intro x hx
    --> x : ℝ;  hx : x ∈ uIcc 0 π  ⊢ (fun x => ‖Z w k x‖ ^ 2) x = (fun x => ‖α k‖ ^ 2 * ‖B.ψ k x‖ ^ 2) x
    rw [uIcc_of_le Real.pi_pos.le] at hx
    --> hx : x ∈ Icc 0 π
    simp only [hα k (Ioo_subset_Icc_self hk) x hx, norm_mul, mul_pow]
  obtain ⟨β, e⟩ : ∃ β, ∀ x ∈ Icc 0 π, Z p k x = α k * Xop B.ψ k x + β * B.ψ k x := by
    refine ⟨I * α' - c * α k, fun x hx => ?_⟩
    --> x : ℝ;  hx : x ∈ Icc 0 π  ⊢ Z p k x = α k * Xop B.ψ k x + (I * α' - ↑c * α k) * B.ψ k x
    have := (Z_dk w p c hp k x).unique ((dα.fun_mul (B.qp.sm.hk k x)).congr_of_eventuallyEq
      (eventually_of_mem (Icc_mem_nhds hk.1 hk.2) fun q hq => hα q hq x hx))
    --> this : -I * (Z p k x - (↑x - ↑c) * Z w k x) = α' * B.ψ k x + α k * Dk B.ψ k x
    rw [hα k (Ioo_subset_Icc_self hk) x hx] at this
    --> this : -I * (Z p k x - (↑x - ↑c) * (α k * B.ψ k x)) = α' * B.ψ k x + α k * Dk B.ψ k x
    rw [Xop]
    --> ⊢ Z p k x = α k * (↑x * B.ψ k x + I * Dk B.ψ k x) + (I * α' - ↑c * α k) * B.ψ k x
    linear_combination I * this + (Z p k x - (x - c) * (α k * B.ψ k x)) * Complex.I_sq
  have c1 := B.qp.sm.ct
  --> c1 : Continuous (uncurry B.ψ)
  have c2 := B.qp.xop.sm.ct
  --> c2 : Continuous (uncurry (Xop B.ψ))
  have c3 : Continuous fun x => 2 * α k * conj β * (conj (B.ψ k x) * Xop B.ψ k x) := by fun_prop
  have c4 : Continuous fun x => (2 * α k * conj β * (conj (B.ψ k x) * Xop B.ψ k x)).re := Complex.continuous_re.comp c3
  have b : ∫ x in 0..π, (2 * α k * conj β * (conj (B.ψ k x) * Xop B.ψ k x)).re = 0 := by
    refine (Complex.reCLM.intervalIntegral_comp_comm (c3.intervalIntegrable _ _)).trans ?_
    --> ⊢ Complex.reCLM (∫ (x : ℝ) in 0..π, 2 * α k * (starRingEnd ℂ) β * ((starRingEnd ℂ) (B.ψ k x) * Xop B.ψ k x)) = 0
    rw [intervalIntegral.integral_const_mul, berry]; /-> ⊢ Complex.reCLM (2 * α k * (starRingEnd ℂ) β * 0) = 0 -/ simp
  rw [← add_zero (B.g k)]
  --> ⊢ B.g k + 0 ≤ ∫ (x : ℝ) in 0..π, ‖Z p k x‖ ^ 2
  nth_rewrite 1 [← b]
  --> ⊢ B.g k + ∫ (x : ℝ) in 0..π, (2 * α k * (starRingEnd ℂ) β * ((starRingEnd ℂ) (B.ψ k x) * Xop B.ψ k x)).re ≤ ∫ (x : ℝ) in 0..π, ‖Z p k x‖ ^ 2
  rw [g, ← intervalIntegral.integral_add (Continuous.intervalIntegrable (by fun_prop) _ _) (c4.intervalIntegrable _ _)]
  --> ⊢ ∫ (x : ℝ) in 0..π, ‖Xop B.ψ k x‖ ^ 2 + … ≤ ∫ (x : ℝ) in 0..π, ‖Z p k x‖ ^ 2
  refine intervalIntegral.integral_mono_on Real.pi_pos.le (Continuous.intervalIntegrable (Continuous.fun_add (by fun_prop) c4) _ _) (Continuous.intervalIntegrable (by fun_prop) _ _) fun x hx => ?_
  --> x : ℝ;  hx : x ∈ Icc 0 π  ⊢ … ≤ ‖Z p k x‖ ^ 2
  rw [e x hx]
  --> ⊢ … ≤ ‖α k * Xop B.ψ k x + β * B.ψ k x‖ ^ 2
  simp only [Complex.sq_norm] at a1 ⊢
  --> a1 : Complex.normSq (α k) = 1
  --> ⊢ Complex.normSq (Xop B.ψ k x) + … ≤ Complex.normSq (α k * Xop B.ψ k x + β * B.ψ k x)
  rw [Complex.normSq_add, Complex.normSq_mul (α k), a1]
  --> ⊢ … ≤ 1 * Complex.normSq (Xop B.ψ k x) + Complex.normSq (β * B.ψ k x) + 2 * (α k * Xop B.ψ k x * (starRingEnd ℂ) (β * B.ψ k x)).re
  have := Complex.normSq_nonneg (β * B.ψ k x)
  --> this : 0 ≤ Complex.normSq (β * B.ψ k x)
  have e2 : (2 * α k * conj β * (conj (B.ψ k x) * Xop B.ψ k x)).re = 2 * (α k * Xop B.ψ k x * conj (β * B.ψ k x)).re := by
    simp; ring
  linarith

theorem claim_iff (b : ℝ) : Claim b ↔ b ≤ B.Om := by
  obtain ⟨w0, h0, -, e⟩ := B.best
  --> w0 : 𝓢(ℝ, ℝ);  h0 : IsWannier w0;  e : ∫ (x : ℝ), (x - 0) ^ 2 * w0 x ^ 2 = B.Om
  exact ⟨fun h => e ▸ h w0 h0 0, fun h w hw c => h.trans (B.lower hw c)⟩

end Bloch
end Wan
end

noncomputable section
set_option maxHeartbeats 2000000
namespace Wan
open MeasureTheory Set Filter Topology Function
open Complex (I)
open scoped ContDiff Real ComplexConjugate

/-! ## Below the first Dirichlet eigenvalue -/

/-- A positive supersolution on one period, at the energy `hi`. -/
structure Super (V : ℝ → ℝ) (hi Y : ℝ) where
  (p p' p'' : ℝ → ℝ)
  d1 : ∀ x, HasDerivAt p (p' x) x
  d2 : ∀ x, HasDerivAt p' (p'' x) x
  lb : ∀ x ∈ Icc 0 π, 1 ≤ p x
  ub : ∀ x ∈ Icc 0 π, p x ≤ Y
  sup : ∀ x ∈ Icc 0 π, p'' x ≤ (V x - hi) * p x

def dot (a b : ℂ) : ℝ := a.re * b.re + a.im * b.im
lemma nsq (a : ℂ) : ‖a‖ ^ 2 = dot a a := by rw [Complex.sq_norm]; rfl
lemma dot_deriv {f g : ℝ → ℂ} {a b : ℂ} {x : ℝ} (hf : HasDerivAt f a x) (hg : HasDerivAt g b x) :
    HasDerivAt (fun x => dot (f x) (g x)) (dot a (g x) + dot (f x) b) x := by
  have r : ∀ {f : ℝ → ℂ} {a}, HasDerivAt f a x → HasDerivAt (fun x => (f x).re) a.re x :=
    fun h => Complex.reCLM.hasFDerivAt.comp_hasDerivAt x h
  have i : ∀ {f : ℝ → ℂ} {a}, HasDerivAt f a x → HasDerivAt (fun x => (f x).im) a.im x :=
    fun h => Complex.imCLM.hasFDerivAt.comp_hasDerivAt x h
  exact (((r hf).fun_mul (r hg)).fun_add ((i hf).fun_mul (i hg))).congr_deriv (by simp only [dot]; /-> ⊢ a.re * (g x).re + (f x).re * b.re + (a.im * (g x).im + (f x).im * b.im) = a.re * (g x).re + a.im * (g x).im + ((f x).re * b.re + (f x).im * b.im) -/ ring)

lemma sub_le_int {G φ : ℝ → ℝ} {a b : ℝ} (hab : a ≤ b) (c : Continuous φ) (h : ∀ x ∈ Icc a b, ∃ d, HasDerivAt G d x ∧ d ≤ φ x) :
    G b - G a ≤ ∫ x in a..b, φ x := by
  choose! d h1 h2 using h
  --> d : ℝ → ℝ;  h1 : ∀ x ∈ Icc a b, HasDerivAt G (d x) x;  h2 : ∀ x ∈ Icc a b, d x ≤ φ x
  exact intervalIntegral.sub_le_integral_of_hasDeriv_right_of_le hab (fun x hx => (h1 x hx).continuousAt.continuousWithinAt)
    (fun x hx => (h1 x (Ioo_subset_Icc_self hx)).hasDerivWithinAt) c.integrableOn_Icc fun x hx => h2 x (Ioo_subset_Icc_self hx)

lemma mono_of {G : ℝ → ℝ} {a b : ℝ} (hab : a ≤ b) (h : ∀ x ∈ Icc a b, ∃ d, HasDerivAt G d x ∧ 0 ≤ d) : G a ≤ G b := by
  have := sub_le_int (G := fun x => - G x) (φ := fun _ => 0) hab continuous_const fun x hx => by
    obtain ⟨d, h1, h2⟩ := h x hx
    exact ⟨_, h1.fun_neg, by linarith⟩
  simpa using this

namespace Super
variable {V : ℝ → ℝ} {hi Y : ℝ} (S : Super V hi Y)
def y (x : ℝ) : ℝ := S.p' x / S.p x

lemma ric {h : ℝ → ℂ} {h' : ℂ} {x : ℝ} (hx : x ∈ Icc 0 π) (dh : HasDerivAt h h' x) :
    ∃ d, HasDerivAt (fun x => S.y x * dot (h x) (h x)) d x ∧ d ≤ dot h' h' + (V x - hi) * dot (h x) (h x) := by
  have p0 : 0 < S.p x := by linarith [S.lb x hx]
  have dy : HasDerivAt S.y (S.p'' x / S.p x - S.y x ^ 2) x :=
    ((S.d2 x).fun_div (S.d1 x) p0.ne').congr_deriv (by simp only [y]; /-> ⊢ (S.p'' x * S.p x - S.p' x * S.p' x) / S.p x ^ 2 = S.p'' x / S.p x - (S.p' x / S.p x) ^ 2 -/ field_simp)
  refine ⟨_, dy.fun_mul (dot_deriv dh dh), ?_⟩
  --> ⊢ (S.p'' x / S.p x - S.y x ^ 2) * dot (h x) (h x) + S.y x * (dot h' (h x) + dot (h x) h') ≤ …
  have h1 := mul_le_mul_of_nonneg_right ((div_le_iff₀ p0).2 (S.sup x hx)) (sq_nonneg ‖h x‖)
  --> h1 : S.p'' x / S.p x * ‖h x‖ ^ 2 ≤ (V x - hi) * ‖h x‖ ^ 2
  simp only [nsq, dot] at h1 ⊢
  --> h1 : S.p'' x / S.p x * ((h x).re * (h x).re + (h x).im * (h x).im) ≤ (V x - hi) * ((h x).re * (h x).re + (h x).im * (h x).im)
  --> ⊢ (S.p'' x / S.p x - S.y x ^ 2) * ((h x).re * (h x).re + (h x).im * (h x).im) + S.y x * (h'.re * (h x).re + h'.im * (h x).im + ((h x).re * h'.re + (h x).im * h'.im)) ≤ h'.re * h'.re + h'.im * h'.im + (V x - hi) * ((h x).re * (h x).re + (h x).im * (h x).im)
  nlinarith [sq_nonneg (h'.re - S.y x * (h x).re), sq_nonneg (h'.im - S.y x * (h x).im)]

include S
lemma maxp (F : Fund V) {E : ℂ} (hE : E.re ≤ hi) {x : ℝ} (hx : x ∈ Icc 0 π) : ‖F.s E x‖ ≤ Y * ‖F.s E π‖ := by
  have h1 : ∀ x ∈ Icc 0 π, 0 ≤ dot (F.s E x) (F.s' E x) - S.y x * dot (F.s E x) (F.s E x) := by
    intro x hx
    --> hx✝ : x✝ ∈ Icc 0 π
    refine le_trans (by simp [dot]) (mono_of (G := fun x => dot (F.s E x) (F.s' E x) - S.y x * dot (F.s E x) (F.s E x)) hx.1 fun t ht => ?_)
    --> t : ℝ;  ht : t ∈ Icc 0 x
    --> ⊢ ∃ d, HasDerivAt (fun x => dot (F.s E x) (F.s' E x) - S.y x * dot (F.s E x) (F.s E x)) d t ∧ 0 ≤ d
    obtain ⟨d, a, b⟩ := S.ric ⟨ht.1, ht.2.trans hx.2⟩ (F.hs E t).1
    --> d : ℝ;  a : HasDerivAt (fun x => S.y x * dot (F.s E x) (F.s E x)) d t
    --> b : d ≤ dot (F.s' E t) (F.s' E t) + (V t - hi) * dot (F.s E t) (F.s E t)
    refine ⟨_, (dot_deriv (F.hs E t).1 (F.hs E t).2).fun_sub a, ?_⟩
    --> ⊢ 0 ≤ dot (F.s' E t) (F.s' E t) + dot (F.s E t) ((fun x => ↑(V x) - E) t * F.s E t) - d
    have := mul_le_mul_of_nonneg_right hE (sq_nonneg ‖F.s E t‖)
    --> this : E.re * ‖F.s E t‖ ^ 2 ≤ hi * ‖F.s E t‖ ^ 2
    simp only [nsq, dot] at this b ⊢
    --> b : d ≤ (F.s' E t).re * (F.s' E t).re + (F.s' E t).im * (F.s' E t).im + (V t - hi) * ((F.s E t).re * (F.s E t).re + (F.s E t).im * (F.s E t).im)
    --> this : E.re * ((F.s E t).re * (F.s E t).re + (F.s E t).im * (F.s E t).im) ≤ hi * ((F.s E t).re * (F.s E t).re + (F.s E t).im * (F.s E t).im)
    --> ⊢ 0 ≤ (F.s' E t).re * (F.s' E t).re + (F.s' E t).im * (F.s' E t).im + ((F.s E t).re * ((↑(V t) - E) * F.s E t).re + (F.s E t).im * ((↑(V t) - E) * F.s E t).im) - d
    simp; /-> ⊢ d ≤ … + ((F.s E t).re * ((V t - E.re) * (F.s E t).re + E.im * (F.s E t).im) + (F.s E t).im * ((V t - E.re) * (F.s E t).im + -(E.im * (F.s E t).re))) -/ nlinarith
  have h2 := mono_of (G := fun x => dot (F.s E x) (F.s E x) / (S.p x * S.p x)) hx.2 fun t ht => by
    --> t : ℝ;  ht : t ∈ Icc x π
    --> ⊢ ∃ d, HasDerivAt (fun x => dot (F.s E x) (F.s E x) / (S.p x * S.p x)) d t ∧ 0 ≤ d
    have m : t ∈ Icc 0 π := ⟨hx.1.trans ht.1, ht.2⟩
    have p0 : 0 < S.p t := by linarith [S.lb t m]
    refine ⟨_, ((dot_deriv (F.hs E t).1 (F.hs E t).1).fun_div ((S.d1 t).fun_mul (S.d1 t)) (by positivity)).congr_deriv ?_,
      mul_nonneg (h1 t m) (by positivity : 0 ≤ 2 / S.p t ^ 2)⟩
    --> ⊢ ((dot (F.s' E t) (F.s E t) + dot (F.s E t) (F.s' E t)) * (S.p t * S.p t) - dot (F.s E t) (F.s E t) * (S.p' t * S.p t + S.p t * S.p' t)) / (S.p t * S.p t) ^ 2 = (dot (F.s E t) (F.s' E t) - S.y t * dot (F.s E t) (F.s E t)) * (2 / S.p t ^ 2)
    simp only [y, dot]; field_simp; /-> ⊢ (1 + 1) * (((F.s' E t).re * (F.s E t).re + (F.s' E t).im * (F.s E t).im) * S.p t - ((F.s E t).re ^ 2 + (F.s E t).im ^ 2) * S.p' t) = (((F.s' E t).re * (F.s E t).re + (F.s' E t).im * (F.s E t).im) * S.p t - ((F.s E t).re ^ 2 + (F.s E t).im ^ 2) * S.p' t) * 2 -/ ring
  --> h2 : dot (F.s E x) (F.s E x) / (S.p x * S.p x) ≤ dot (F.s E π) (F.s E π) / (S.p π * S.p π)
  have a := S.lb x hx
  --> a : 1 ≤ S.p x
  have b := S.lb π ⟨Real.pi_pos.le, le_rfl⟩
  --> b : 1 ≤ S.p π
  simp only [← nsq, ← sq, ← div_pow] at h2
  --> h2 : (‖F.s E x‖ / S.p x) ^ 2 ≤ (‖F.s E π‖ / S.p π) ^ 2
  have h3 := (le_of_sq_le_sq h2 (by positivity)).trans (div_le_self (norm_nonneg _) b)
  --> h3 : ‖F.s E x‖ / S.p x ≤ ‖F.s E π‖
  rw [div_le_iff₀' (by positivity)] at h3
  --> h3 : ‖F.s E x‖ ≤ S.p x * ‖F.s E π‖
  exact h3.trans (by gcongr; /-> ⊢ S.p x ≤ Y -/ exact S.ub x hx)

lemma sig_lb (F : Fund V) {E : ℂ} (hE : E.re ≤ hi) {w : ℝ} (hw : ∀ x ∈ Icc 0 π, ‖V x - E‖ ≤ w) : 1 ≤ (1 + 4 * w * Y) * ‖F.s E π‖ := by
  have m : π ∈ Icc 0 π := ⟨Real.pi_pos.le, le_rfl⟩
  have b : ∀ x ∈ Icc 0 π, ‖(V x - E) * F.s E x‖ ≤ w * (Y * ‖F.s E π‖) := fun x hx => norm_mul_le_of_le (hw x hx) (S.maxp F hE hx)
  have n := (norm_nonneg _).trans (b π m)
  --> n : 0 ≤ w * (Y * ‖F.s E π‖)
  have h1 := norm_image_sub_le_of_norm_deriv_le_segment' (a := 0) (b := π) (fun x _ => (F.hs E x).2.hasDerivWithinAt)
    fun x hx => b x (Ico_subset_Icc_self hx)
  --> h1 : ∀ x ∈ Icc 0 π, ‖F.s' E x - F.s' E 0‖ ≤ w * (Y * ‖F.s E π‖) * (x - 0)
  have h2 := norm_image_sub_le_of_norm_deriv_le_segment' (a := 0) (b := π) (C := w * (Y * ‖F.s E π‖) * 4)
    (fun x _ => ((F.hs E x).1.fun_sub (hasDerivAt_id' x).ofReal_comp).hasDerivWithinAt)
    (fun x hx => by
      --> x : ℝ;  hx : x ∈ Ico 0 π  ⊢ ‖F.s' E x - ↑1‖ ≤ w * (Y * ‖F.s E π‖) * 4
      have := h1 x (Ico_subset_Icc_self hx)
      --> this : ‖F.s' E x - F.s' E 0‖ ≤ w * (Y * ‖F.s E π‖) * (x - 0)
      rw [F.s1] at this
      --> this : ‖F.s' E x - 1‖ ≤ w * (Y * ‖F.s E π‖) * (x - 0)
      exact this.trans (by gcongr; linarith [hx.2, Real.pi_le_four])) π m
  --> h2 : ‖F.s E π - ↑π - (F.s E 0 - ↑0)‖ ≤ w * (Y * ‖F.s E π‖) * 4 * (π - 0)
  simp only [F.s0, Complex.ofReal_zero, sub_zero] at h2
  --> h2 : ‖F.s E π - ↑π‖ ≤ w * (Y * ‖F.s E π‖) * 4 * π
  have h3 := norm_sub_le (F.s E π) (F.s E π - π)
  --> h3 : ‖F.s E π - (F.s E π - ↑π)‖ ≤ ‖F.s E π‖ + ‖F.s E π - ↑π‖
  rw [sub_sub_cancel, Complex.norm_of_nonneg Real.pi_pos.le] at h3
  --> h3 : π ≤ ‖F.s E π‖ + ‖F.s E π - ↑π‖
  refine le_of_mul_le_mul_left ?_ Real.pi_pos
  --> ⊢ π * 1 ≤ π * ((1 + 4 * w * Y) * ‖F.s E π‖)
  nlinarith [Real.pi_gt_three, norm_nonneg (F.s E π)]

lemma sig_ne (F : Fund V) {E : ℂ} (hE : E.re ≤ hi) : F.s E π ≠ 0 := by
  have := F.smV.continuous
  --> this : Continuous V
  obtain ⟨w, hw⟩ := (isCompact_Icc (a := 0) (b := π)).exists_bound_of_continuousOn (f := fun x => (V x : ℂ) - E) (by fun_prop)
  --> w : ℝ;  hw : ∀ x ∈ Icc 0 π, ‖↑(V x) - E‖ ≤ w
  intro h
  --> h : F.s E π = 0  ⊢ False
  have := S.sig_lb F hE hw
  --> this : 1 ≤ (1 + 4 * w * Y) * ‖F.s E π‖
  rw [h] at this; /-> this : 1 ≤ (1 + 4 * w * Y) * ‖0‖ -/ norm_num at this

/-- A Bloch solution below `hi` is the ground state. -/
lemma ground (cV : Continuous V) {E : ℝ} {u u' f f' : ℝ → ℂ} {e : ℂ} (he : ‖e‖ = 1) (hu : Sol (fun x => V x - E) u u')
    (u1 : u π = e * u 0) (u2 : u' π = e * u' 0) (df : ∀ x, HasDerivAt f (f' x) x) (cf : Continuous f')
    (f1 : f π = e * f 0) (f0 : f 0 = u 0) :
    (hi - E) * (∫ x in 0..π, ‖f x - u x‖ ^ 2) + E * ∫ x in 0..π, ‖f x‖ ^ 2 ≤ ∫ x in 0..π, (‖f' x‖ ^ 2 + V x * ‖f x‖ ^ 2) := by
  have c1 := cont_of df
  --> c1 : Continuous f
  have c2 := hu.c0
  --> c2 : Continuous u
  have := sub_le_int (G := fun x => dot (u' x) (f x + (f x - u x)) + S.y x * dot (f x - u x) (f x - u x))
    (φ := fun x => (‖f' x‖ ^ 2 + V x * ‖f x‖ ^ 2) - ((hi - E) * ‖f x - u x‖ ^ 2 + E * ‖f x‖ ^ 2)) Real.pi_pos.le (by fun_prop) fun x hx => by
      --> x : ℝ;  hx : x ∈ Icc 0 π
      --> ⊢ ∃ d, HasDerivAt (fun x => dot (u' x) (f x + (f x - u x)) + S.y x * dot (f x - u x) (f x - u x)) d x ∧ d ≤ ‖f' x‖ ^ 2 + V x * ‖f x‖ ^ 2 - ((hi - E) * ‖f x - u x‖ ^ 2 + E * ‖f x‖ ^ 2)
      have dh := (df x).fun_sub (hu x).1
      --> dh : HasDerivAt (fun i => f i - u i) (f' x - u' x) x
      obtain ⟨d, a, b⟩ := S.ric hx dh
      --> d : ℝ;  a : HasDerivAt (fun x => S.y x * dot (f x - u x) (f x - u x)) d x
      --> b : d ≤ dot (f' x - u' x) (f' x - u' x) + (V x - hi) * dot (f x - u x) (f x - u x)
      refine ⟨_, (dot_deriv (hu x).2 ((df x).fun_add dh)).fun_add a, ?_⟩
      --> ⊢ dot ((fun x => ↑(V x) - ↑E) x * u x) (f x + (f x - u x)) + dot (u' x) (f' x + (f' x - u' x)) + d ≤ …
      simp only [nsq, dot] at b ⊢
      --> b : d ≤ (f' x - u' x).re * (f' x - u' x).re + (f' x - u' x).im * (f' x - u' x).im + (V x - hi) * ((f x - u x).re * (f x - u x).re + (f x - u x).im * (f x - u x).im)
      --> ⊢ ((↑(V x) - ↑E) * u x).re * (f x + (f x - u x)).re + ((↑(V x) - ↑E) * u x).im * (f x + (f x - u x)).im + ((u' x).re * (f' x + (f' x - u' x)).re + (u' x).im * (f' x + (f' x - u' x)).im) + d ≤ (f' x).re * (f' x).re + (f' x).im * (f' x).im + V x * ((f x).re * (f x).re + (f x).im * (f x).im) - ((hi - E) * ((f x - u x).re * (f x - u x).re + (f x - u x).im * (f x - u x).im) + E * ((f x).re * (f x).re + (f x).im * (f x).im))
      simp at b ⊢; nlinarith
  --> this : dot (u' π) (f π + (f π - u π)) + S.y π * dot (f π - u π) (f π - u π) - (dot (u' 0) (f 0 + (f 0 - u 0)) + S.y 0 * dot (f 0 - u 0) (f 0 - u 0)) ≤ ∫ (x : ℝ) in 0..π, ‖f' x‖ ^ 2 + V x * ‖f x‖ ^ 2 - ((hi - E) * ‖f x - u x‖ ^ 2 + E * ‖f x‖ ^ 2)
  rw [intervalIntegral.integral_sub (Continuous.intervalIntegrable (by fun_prop) _ _) (Continuous.intervalIntegrable (by fun_prop) _ _),
    intervalIntegral.integral_add (f := fun x => (hi - E) * ‖f x - u x‖ ^ 2) (Continuous.intervalIntegrable (by fun_prop) _ _) (Continuous.intervalIntegrable (by fun_prop) _ _)] at this
  --> this : … ≤ (∫ (x : ℝ) in 0..π, ‖f' x‖ ^ 2 + V x * ‖f x‖ ^ 2) - ((∫ (x : ℝ) in 0..π, (hi - E) * ‖f x - u x‖ ^ 2) + ∫ (x : ℝ) in 0..π, E * ‖f x‖ ^ 2)
  have k : dot (e * u' 0) (e * u 0) = ‖e‖ ^ 2 * dot (u' 0) (u 0) := by simp only [nsq]; simp [dot]; /-> ⊢ (e.re * (u' 0).re - e.im * (u' 0).im) * (e.re * (u 0).re - e.im * (u 0).im) + (e.re * (u' 0).im + e.im * (u' 0).re) * (e.re * (u 0).im + e.im * (u 0).re) = (e.re * e.re + e.im * e.im) * ((u' 0).re * (u 0).re + (u' 0).im * (u 0).im) -/ ring
  have z : dot 0 0 = 0 := by simp [dot]
  simp only [intervalIntegral.integral_const_mul, u1, u2, f1, f0, sub_self, add_zero, k, he, z] at this
  --> this : 1 ^ 2 * dot (u' 0) (u 0) + S.y π * 0 - (dot (u' 0) (u 0) + S.y 0 * 0) ≤ … - (((hi - E) * ∫ (x : ℝ) in 0..π, ‖f x - u x‖ ^ 2) + E * ∫ (x : ℝ) in 0..π, ‖f x‖ ^ 2)
  linarith
end Super

/-! ## The third-order equation of products of solutions, and its stability -/

def Tri (W f f1 f2 r : ℝ → ℂ) : Prop :=
  ∀ x, HasDerivAt f (f1 x) x ∧ HasDerivAt f1 (2 * W x * f x + 2 * f2 x) x ∧ HasDerivAt f2 (W x * f1 x + r x) x

section
variable {W f f1 f2 r g g1 g2 q y y' z z' : ℝ → ℂ}
lemma Sol.tri (h : Sol W y y') (k : Sol W z z') :
    Tri W (fun x => y x * z x) (fun x => y' x * z x + y x * z' x) (fun x => y' x * z' x) (fun _ => 0) := fun x =>
  ⟨(h x).1.fun_mul (k x).1, (((h x).2.fun_mul (k x).1).fun_add ((h x).1.fun_mul (k x).2)).congr_deriv (by ring),
    ((h x).2.fun_mul (k x).2).congr_deriv (by ring)⟩

lemma Tri.lin (h : Tri W f f1 f2 r) (k : Tri W g g1 g2 q) (a b : ℂ) (e : ∀ x, y x = a * r x + b * q x) :
    Tri W (fun x => a * f x + b * g x) (fun x => a * f1 x + b * g1 x) (fun x => a * f2 x + b * g2 x) y := fun x =>
  ⟨((h x).1.const_mul a).fun_add ((k x).1.const_mul b),
    (((h x).2.1.const_mul a).fun_add ((k x).2.1.const_mul b)).congr_deriv (by ring),
    (((h x).2.2.const_mul a).fun_add ((k x).2.2.const_mul b)).congr_deriv (by rw [e]; /-> ⊢ a * (W x * f1 x + r x) + b * (W x * g1 x + q x) = W x * (fun x => a * f1 x + b * g1 x) x + (a * r x + b * q x) -/ ring)⟩

lemma Tri.ct (h : Tri W f f1 f2 r) : Continuous f := cont_of fun x => (h x).1

lemma Tri.pair {c : ℂ} (h : Tri W f f1 f2 fun x => r x + c) (k : Tri W g g1 g2 fun _ => 0) {ε G : ℝ}
    (hr : ∀ x ∈ Icc 0 π, ‖r x‖ ≤ ε) (hg : ∀ x ∈ Icc 0 π, ‖g x‖ ≤ G) :
    ‖(f π * g2 π + f2 π * g π - f1 π * g1 π / 2) - c * (∫ x in 0..π, g x) - (f 0 * g2 0 + f2 0 * g 0 - f1 0 * g1 0 / 2)‖ ≤ ε * G * 4 := by
  have m : π ∈ Icc 0 π := ⟨Real.pi_pos.le, le_rfl⟩
  have b := fun x hx => norm_mul_le_of_le (hr x hx) (hg x hx)
  --> b : ∀ x ∈ Icc 0 π, ‖r x * g x‖ ≤ ε * G
  have := norm_image_sub_le_of_norm_deriv_le_segment' (a := 0) (b := π) (f' := fun x => r x * g x)
    (fun x _ => ((((((h x).1.fun_mul (k x).2.2).fun_add ((h x).2.2.fun_mul (k x).1)).fun_sub
      (((h x).2.1.fun_mul (k x).2.1).div_const 2)).fun_sub
      ((k.ct.integral_hasStrictDerivAt 0 x).hasDerivAt.const_mul c)).congr_deriv (by ring)).hasDerivWithinAt)
    (fun x hx => b x (Ico_subset_Icc_self hx)) π m
  --> this : ‖(f π * g2 π + f2 π * g π - f1 π * g1 π / 2 - c * ∫ (x : ℝ) in 0..π, g x) - (f 0 * g2 0 + f2 0 * g 0 - f1 0 * g1 0 / 2 - c * ∫ (x : ℝ) in 0..0, g x)‖ ≤ ε * G * (π - 0)
  simp only [intervalIntegral.integral_same, mul_zero, sub_zero] at this
  --> this : ‖… - (f 0 * g2 0 + f2 0 * g 0 - f1 0 * g1 0 / 2)‖ ≤ ε * G * π
  exact this.trans (mul_le_mul_of_nonneg_left Real.pi_le_four ((norm_nonneg _).trans (b π m)))

def Gron (W : ℝ → ℂ) (M : ℝ) : Prop := ∀ f f1 f2 r ε, Tri W f f1 f2 r → (∀ x ∈ Icc 0 π, ‖r x‖ ≤ ε) →
  ‖f 0‖ ≤ ε → ‖f1 0‖ ≤ ε → ‖f2 0‖ ≤ ε → ∀ x ∈ Icc 0 π, ‖f x‖ ≤ M ^ 2 * ε ∧ ‖f2 x‖ ≤ M ^ 2 * ε

lemma gron {w M : ℝ} (w2 : 2 ≤ w) (hw : ∀ x ∈ Icc 0 π, ‖W x‖ ≤ w ^ 2) (hM : 2 * w * Real.exp (w * π) ≤ M) : Gron W M := by
  intro f f1 f2 r ε h hr a0 a1 a2 x hx
  --> f f1 f2 r : ℝ → ℂ;  ε : ℝ;  h : Tri W f f1 f2 r;  hr : ∀ x ∈ Icc 0 π, ‖r x‖ ≤ ε;  a0 : ‖f 0‖ ≤ ε
  --> a1 : ‖f1 0‖ ≤ ε;  a2 : ‖f2 0‖ ≤ ε;  x : ℝ;  hx : x ∈ Icc 0 π
  --> ⊢ ‖f x‖ ≤ M ^ 2 * ε ∧ ‖f2 x‖ ≤ M ^ 2 * ε
  have e0 : 0 ≤ ε := (norm_nonneg _).trans a0
  have w0 : 0 < w := by linarith
  have nw : ‖(w : ℂ)‖ = w := Complex.norm_of_nonneg w0.le
  let v : ℝ → ℂ × ℂ × ℂ := fun x => (2 * w ^ 2 * f x, w * f1 x, 2 * f2 x)
  have d : ∀ x, HasDerivAt v _ x := fun x => ((h x).1.const_mul _).prodMk (((h x).2.1.const_mul _).prodMk ((h x).2.2.const_mul _))
  --> d : ∀ (x : ℝ), HasDerivAt v (2 * ↑w ^ 2 * f1 x, ↑w * (2 * W x * f x + 2 * f2 x), 2 * (W x * f1 x + r x)) x
  have nv : ∀ x, 2 * w ^ 2 * ‖f x‖ ≤ ‖v x‖ ∧ w * ‖f1 x‖ ≤ ‖v x‖ ∧ 2 * ‖f2 x‖ ≤ ‖v x‖ := fun x => by
    --> hx : x✝ ∈ Icc 0 π  ⊢ 2 * w ^ 2 * ‖f x‖ ≤ ‖v x‖ ∧ w * ‖f1 x‖ ≤ ‖v x‖ ∧ 2 * ‖f2 x‖ ≤ ‖v x‖
    simp only [v, Prod.norm_mk, norm_mul, norm_pow, nw, Complex.norm_ofNat]; /-> ⊢ 2 * w ^ 2 * ‖f x‖ ≤ max (2 * w ^ 2 * ‖f x‖) (max (w * ‖f1 x‖) (2 * ‖f2 x‖)) ∧ w * ‖f1 x‖ ≤ max (2 * w ^ 2 * ‖f x‖) (max (w * ‖f1 x‖) (2 * ‖f2 x‖)) ∧ 2 * ‖f2 x‖ ≤ max (2 * w ^ 2 * ‖f x‖) (max (w * ‖f1 x‖) (2 * ‖f2 x‖)) -/ simp
  have ww : 4 ≤ w ^ 2 := by nlinarith
  have := norm_le_gronwallBound_of_norm_deriv_right_le (δ := 2 * w ^ 2 * ε) (K := 2 * w) (ε := 2 * w * ε) (a := 0) (b := π)
    (cont_of d).continuousOn (fun x _ => (d x).hasDerivWithinAt) (by
      --> ⊢ ‖v 0‖ ≤ 2 * w ^ 2 * ε
      simp only [v, Prod.norm_mk, norm_mul, norm_pow, nw, Complex.norm_ofNat]
      --> ⊢ max (2 * w ^ 2 * ‖f 0‖) (max (w * ‖f1 0‖) (2 * ‖f2 0‖)) ≤ 2 * w ^ 2 * ε
      refine max_le (by gcongr) (max_le ?_ ?_) <;> refine mul_le_mul (by nlinarith) ‹_› (norm_nonneg _) (by positivity)) (fun t ht => by
      --> t : ℝ;  ht : t ∈ Ico 0 π
      --> ⊢ ‖(2 * ↑w ^ 2 * f1 t, ↑w * (2 * W t * f t + 2 * f2 t), 2 * (W t * f1 t + r t))‖ ≤ 2 * w * ‖v t‖ + 2 * w * ε
      obtain ⟨n0, n1, n2⟩ := nv t
      --> n0 : 2 * w ^ 2 * ‖f t‖ ≤ ‖v t‖;  n1 : w * ‖f1 t‖ ≤ ‖v t‖;  n2 : 2 * ‖f2 t‖ ≤ ‖v t‖
      generalize ‖v t‖ = n at *
      --> n : ℝ;  n0 : 2 * w ^ 2 * ‖f t‖ ≤ n;  n1 : w * ‖f1 t‖ ≤ n;  n2 : 2 * ‖f2 t‖ ≤ n
      --> ⊢ ‖(2 * ↑w ^ 2 * f1 t, ↑w * (2 * W t * f t + 2 * f2 t), 2 * (W t * f1 t + r t))‖ ≤ 2 * w * n + 2 * w * ε
      have b := hw t (Ico_subset_Icc_self ht)
      --> b : ‖W t‖ ≤ w ^ 2
      simp only [Prod.norm_mk, norm_mul, norm_pow, nw, Complex.norm_ofNat]
      --> ⊢ max (2 * w ^ 2 * ‖f1 t‖) (max (w * ‖2 * W t * f t + 2 * f2 t‖) (2 * ‖W t * f1 t + r t‖)) ≤ 2 * w * n + 2 * w * ε
      refine max_le (by nlinarith) (max_le ?_ ?_)
      --> ⊢ w * ‖2 * W t * f t + 2 * f2 t‖ ≤ 2 * w * n + 2 * w * ε
      · have : ‖2 * W t * f t + 2 * f2 t‖ ≤ 2 * w ^ 2 * ‖f t‖ + 2 * ‖f2 t‖ :=
          (norm_add_le _ _).trans (by simp only [norm_mul, Complex.norm_ofNat]; /-> ⊢ 2 * ‖W t‖ * ‖f t‖ + 2 * ‖f2 t‖ ≤ 2 * w ^ 2 * ‖f t‖ + 2 * ‖f2 t‖ -/ gcongr)
        nlinarith
      --> ⊢ 2 * ‖W t * f1 t + r t‖ ≤ 2 * w * n + 2 * w * ε
      · have := norm_add_le_of_le (norm_mul_le_of_le b (le_refl ‖f1 t‖)) (hr t (Ico_subset_Icc_self ht))
        --> this : ‖W t * f1 t + r t‖ ≤ w ^ 2 * ‖f1 t‖ + ε
        nlinarith) x hx
  --> this : ‖v x‖ ≤ gronwallBound (2 * w ^ 2 * ε) (2 * w) (2 * w * ε) (x - 0)
  have b : ‖v x‖ ≤ M ^ 2 * ε := by
    rw [gronwallBound_of_K_ne_0 (by positivity), mul_div_cancel_left₀ _ (by positivity)] at this
    --> this : ‖v x‖ ≤ (fun x => 2 * w ^ 2 * ε * rexp (2 * w * x) + ε * (rexp (2 * w * x) - 1)) (x - 0)
    have e1 : Real.exp (2 * w * (x - 0)) ≤ Real.exp (w * π) ^ 2 := by
      rw [sq, ← Real.exp_add]; gcongr; /-> ⊢ 2 * w * (x - 0) ≤ w * π + w * π -/ nlinarith [hx.2]
    calc _ ≤ _ := this
      _ ≤ 2 * w ^ 2 * ε * Real.exp (w * π) ^ 2 + (2 * w ^ 2 * ε) * Real.exp (w * π) ^ 2 := by
        refine add_le_add (by gcongr) (le_trans (b := ε * Real.exp (w * π) ^ 2) (by gcongr; linarith) (by gcongr; /-> ⊢ ε ≤ 2 * w ^ 2 * ε -/ nlinarith))
      _ = (2 * w * Real.exp (w * π)) ^ 2 * ε := by ring
      _ ≤ _ := by gcongr
  obtain ⟨n0, n1, n2⟩ := nv x
  --> n0 : 2 * w ^ 2 * ‖f x‖ ≤ ‖v x‖;  n1 : w * ‖f1 x‖ ≤ ‖v x‖;  n2 : 2 * ‖f2 x‖ ≤ ‖v x‖
  constructor
  --> ⊢ ‖f x‖ ≤ M ^ 2 * ε
  · nlinarith [norm_nonneg (f x)]
  --> ⊢ ‖f2 x‖ ≤ M ^ 2 * ε
  · linarith [norm_nonneg (f2 x)]

/-- A periodic trial density `P` with residual `r`, and a trial `N` for `Im (conj ψ ∂ₖψ)` with residual `q`. -/
def Trial (W r q : ℝ → ℂ) (D A K T : ℂ) : Prop :=
  ∃ (P P1 P2 N N1 N2 : ℝ → ℂ) (c : ℂ), Tri W P P1 P2 r ∧ Tri W N N1 N2 (fun x => q x + c) ∧
    (P 0 = A ∧ P π = A ∧ P1 0 = 0 ∧ P1 π = 0 ∧ P2 0 = K ∧ P2 π = K ∧
    N 0 = 0 ∧ N π = π * A ∧ N1 π = N1 0 ∧ N2 0 = 0 ∧ N2 π = π * K) ∧
    (∫ x in 0..π, P x) = π * D ∧ (∫ x in 0..π, ((x ^ 2 + π ^ 2 / 3) * P x - 2 * x * N x)) = π * T

lemma int_lin (cf : Continuous f) (cg : Continuous g) (a b : ℂ) (e : ∀ x, y x = a * f x + b * g x) :
    ∫ x in 0..π, y x = a * (∫ x in 0..π, f x) + b * ∫ x in 0..π, g x := by
  simp only [e]
  --> ⊢ ∫ (x : ℝ) in 0..π, a * f x + b * g x = (a * ∫ (x : ℝ) in 0..π, f x) + b * ∫ (x : ℝ) in 0..π, g x
  rw [intervalIntegral.integral_add (Continuous.intervalIntegrable (by fun_prop) _ _) (Continuous.intervalIntegrable (by fun_prop) _ _)]
  --> ⊢ (∫ (x : ℝ) in 0..π, a * f x) + ∫ (x : ℝ) in 0..π, b * g x = …
  simp only [intervalIntegral.integral_const_mul]

lemma Trial.lin {r' q' : ℝ → ℂ} {D A K T D' A' K' T' : ℂ} (h : Trial W r q D A K T) (k : Trial W r' q' D' A' K' T') (a b : ℂ) :
    Trial W (fun x => a * r x + b * r' x) (fun x => a * q x + b * q' x) (a * D + b * D') (a * A + b * A') (a * K + b * K') (a * T + b * T') := by
  obtain ⟨P, P1, P2, N, N1, N2, c, h1, h2, h3, h4, h5⟩ := h
  --> P P1 P2 N N1 N2 : ℝ → ℂ;  c : ℂ;  h1 : Tri W P P1 P2 r;  h2 : Tri W N N1 N2 fun x => q x + c
  --> h3 : P 0 = A ∧ P π = A ∧ P1 0 = 0 ∧ P1 π = 0 ∧ P2 0 = K ∧ P2 π = K ∧ N 0 = 0 ∧ N π = ↑π * A ∧ N1 π = N1 0 ∧ N2 0 = 0 ∧ N2 π = ↑π * K
  --> h4 : ∫ (x : ℝ) in 0..π, P x = ↑π * D
  --> h5 : ∫ (x : ℝ) in 0..π, (↑x ^ 2 + ↑π ^ 2 / 3) * P x - 2 * ↑x * N x = ↑π * T
  obtain ⟨Q, Q1, Q2, O, O1, O2, d, k1, k2, k3, k4, k5⟩ := k
  --> Q Q1 Q2 O O1 O2 : ℝ → ℂ;  d : ℂ;  k1 : Tri W Q Q1 Q2 r';  k2 : Tri W O O1 O2 fun x => q' x + d
  --> k3 : Q 0 = A' ∧ Q π = A' ∧ Q1 0 = 0 ∧ Q1 π = 0 ∧ Q2 0 = K' ∧ Q2 π = K' ∧ O 0 = 0 ∧ O π = ↑π * A' ∧ O1 π = O1 0 ∧ O2 0 = 0 ∧ O2 π = ↑π * K'
  --> k4 : ∫ (x : ℝ) in 0..π, Q x = ↑π * D'
  --> k5 : ∫ (x : ℝ) in 0..π, (↑x ^ 2 + ↑π ^ 2 / 3) * Q x - 2 * ↑x * O x = ↑π * T'
  have := h1.ct; have := h2.ct; have := k1.ct; have := k2.ct
  --> this✝² : Continuous P;  this✝¹ : Continuous N;  this✝ : Continuous Q;  this : Continuous O
  refine ⟨_, _, _, _, _, _, a * c + b * d, h1.lin k1 a b fun _ => rfl, h2.lin k2 a b fun _ => by ring, ?_, ?_, ?_⟩
  --> ⊢ a * P 0 + b * Q 0 = a * A + b * A' ∧ a * P π + b * Q π = a * A + b * A' ∧ a * P1 0 + b * Q1 0 = 0 ∧ a * P1 π + b * Q1 π = 0 ∧ a * P2 0 + b * Q2 0 = a * K + b * K' ∧ a * P2 π + b * Q2 π = a * K + b * K' ∧ a * N 0 + b * O 0 = 0 ∧ a * N π + b * O π = ↑π * (a * A + b * A') ∧ a * N1 π + b * O1 π = a * N1 0 + b * O1 0 ∧ a * N2 0 + b * O2 0 = 0 ∧ a * N2 π + b * O2 π = ↑π * (a * K + b * K')
  · simp only [h3, k3]; /-> ⊢ True ∧ True ∧ a * 0 + b * 0 = 0 ∧ a * 0 + b * 0 = 0 ∧ True ∧ True ∧ a * 0 + b * 0 = 0 ∧ a * (↑π * A) + b * (↑π * A') = ↑π * (a * A + b * A') ∧ True ∧ a * 0 + b * 0 = 0 ∧ a * (↑π * K) + b * (↑π * K') = ↑π * (a * K + b * K') -/ and_intros <;> first | trivial | ring
  --> ⊢ ∫ (x : ℝ) in 0..π, a * P x + b * Q x = ↑π * (a * D + b * D')
  · rw [int_lin h1.ct k1.ct a b fun _ => rfl, h4, k4]; /-> ⊢ a * (↑π * D) + b * (↑π * D') = ↑π * (a * D + b * D') -/ ring
  --> ⊢ ∫ (x : ℝ) in 0..π, (↑x ^ 2 + ↑π ^ 2 / 3) * (a * P x + b * Q x) - 2 * ↑x * (a * N x + b * O x) = ↑π * (a * T + b * T')
  · rw [show π * (a * T + b * T') = a * (π * T) + b * (π * T') by ring, ← h5, ← k5]
    --> ⊢ … = (a * ∫ (x : ℝ) in 0..π, (↑x ^ 2 + ↑π ^ 2 / 3) * P x - 2 * ↑x * N x) + b * ∫ (x : ℝ) in 0..π, (↑x ^ 2 + ↑π ^ 2 / 3) * Q x - 2 * ↑x * O x
    exact int_lin (by fun_prop) (by fun_prop) a b fun _ => by ring

lemma nle {a b : ℂ} {x y : ℝ} (h : ‖a‖ ≤ x) (e : b = a) (l : x ≤ y) : ‖b‖ ≤ y := e ▸ h.trans l

lemma mean_le {T : ℂ} {ε : ℝ} (h : ∫ x in 0..π, f x = π * T) (b : ∀ x ∈ Icc 0 π, ‖f x‖ ≤ ε) : ‖T‖ ≤ ε := by
  have := intervalIntegral.norm_integral_le_of_norm_le_const (a := 0) (b := π) (f := f) (C := ε) fun x hx =>
    b x (Ioc_subset_Icc_self (uIoc_of_le Real.pi_pos.le ▸ hx))
  --> this : ‖∫ (x : ℝ) in 0..π, f x‖ ≤ ε * |π - 0|
  rw [h, norm_mul, Complex.norm_of_nonneg Real.pi_pos.le, sub_zero, abs_of_pos Real.pi_pos] at this
  --> this : π * ‖T‖ ≤ ε * π
  nlinarith [Real.pi_pos]
end

infixl:65 " +ₙ " => norm_add_le_of_le
infixl:65 " -ₙ " => norm_sub_le_of_le
infixl:70 " *ₙ " => norm_mul_le_of_le
macro "big" : tactic => `(tactic| (rw [← sub_nonneg]; ring_nf; positivity))

/-- `M` bounds the growth of solutions and the Dirichlet resolvent. -/
structure Tame {V : ℝ → ℝ} (F : Fund V) (E : ℂ) (M : ℝ) : Prop where
  ten : 10 ≤ M
  gr : Gron (fun x => V x - E) M
  ne : F.s E π ≠ 0
  inv : ‖(F.s E π)⁻¹‖ ≤ M

lemma Super.tame {V : ℝ → ℝ} {hi Y w M : ℝ} (S : Super V hi Y) (F : Fund V) {E : ℂ} (hE : E.re ≤ hi) (w2 : 2 ≤ w)
    (hw : ∀ x ∈ Icc 0 π, ‖V x - E‖ ≤ w ^ 2) (h0 : 10 ≤ M) (h1 : 2 * w * Real.exp (w * π) ≤ M) (h2 : 1 + 4 * w ^ 2 * Y ≤ M) : Tame F E M := by
  refine ⟨h0, gron w2 hw h1, S.sig_ne F hE, ?_⟩
  --> ⊢ ‖(F.s E π)⁻¹‖ ≤ M
  rw [norm_inv, inv_le_iff_one_le_mul₀ (norm_pos_iff.2 (S.sig_ne F hE))]
  --> ⊢ 1 ≤ M * ‖F.s E π‖
  exact (S.sig_lb F hE hw).trans (by gcongr)

namespace Tame
variable {V : ℝ → ℝ} {F : Fund V} {E : ℂ} {M : ℝ} (t : Tame F E M)
include t
lemma split : ∃ u, 0 ≤ u ∧ M = 10 + u := ⟨M - 10, by linarith [t.ten], by ring⟩

lemma stab {f f1 f2 r} {ε : ℝ} (h : Tri (fun x => V x - E) f f1 f2 r) (hr : ∀ x ∈ Icc 0 π, ‖r x‖ ≤ ε)
    (a : ‖f 0‖ ≤ ε) (b : ‖f π‖ ≤ ε) (e : f1 π = f1 0) : ∀ x ∈ Icc 0 π, ‖f x‖ ≤ M ^ 8 * ε ∧ ‖f2 x‖ ≤ M ^ 8 * ε := by
  obtain ⟨u, u0, hu⟩ := t.split
  --> u : ℝ;  u0 : 0 ≤ u;  hu : M = 10 + u
  have M0 : 0 ≤ M := by linarith
  have e0 : 0 ≤ ε := (norm_nonneg _).trans a
  have sb : ∀ x ∈ Icc 0 π, ‖F.s E x‖ ≤ M ∧ ‖F.s' E x‖ ≤ M := fun x hx => by
    --> x : ℝ;  hx : x ∈ Icc 0 π  ⊢ ‖F.s E x‖ ≤ M ∧ ‖F.s' E x‖ ≤ M
    have := t.gr _ _ _ _ 1 ((F.hs E).tri (F.hs E)) (by simp) (by simp) (by simp) (by simp) x hx
    --> this : ‖F.s E x * F.s E x‖ ≤ M ^ 2 * 1 ∧ ‖F.s' E x * F.s' E x‖ ≤ M ^ 2 * 1
    simp only [← sq, norm_pow, mul_one] at this
    --> this : ‖F.s E x‖ ^ 2 ≤ M ^ 2 ∧ ‖F.s' E x‖ ^ 2 ≤ M ^ 2
    exact ⟨le_of_sq_le_sq this.1 M0, le_of_sq_le_sq this.2 M0⟩
  have sr : ∀ x ∈ Icc 0 π, ‖F.s E (π - x)‖ ≤ M := fun x hx => (sb _ ⟨by linarith [hx.2], by linarith [hx.1]⟩).1
  have d := (sb π ⟨Real.pi_pos.le, le_rfl⟩).2
  --> d : ‖F.s' E π‖ ≤ M
  have h' : Tri (fun x => V x - E) f f1 f2 (fun x => r x + 0) := by simpa using h
  have z := (F.hs E).refl π (by simp [F.symm])
  --> z : Sol (fun x => ↑(V x) - E) (fun x => F.s E (π - x)) fun x => -F.s' E (π - x)
  have p1 := h'.pair ((F.hs E).tri z) hr fun x hx => (sb x hx).1 *ₙ sr x hx
  --> p1 : ‖(f π * (F.s' E π * -F.s' E (π - π)) + f2 π * (F.s E π * F.s E (π - π)) - f1 π * (F.s' E π * F.s E (π - π) + F.s E π * -F.s' E (π - π)) / 2 - 0 * ∫ (x : ℝ) in 0..π, F.s E x * F.s E (π - x)) - (f 0 * (F.s' E 0 * -F.s' E (π - 0)) + f2 0 * (F.s E 0 * F.s E (π - 0)) - f1 0 * (F.s' E 0 * F.s E (π - 0) + F.s E 0 * -F.s' E (π - 0)) / 2)‖ ≤ ε * (M * M) * 4
  have p2 := h'.pair (z.tri z) hr fun x hx => sr x hx *ₙ sr x hx
  --> p2 : ‖(f π * (-F.s' E (π - π) * -F.s' E (π - π)) + f2 π * (F.s E (π - π) * F.s E (π - π)) - f1 π * (-F.s' E (π - π) * F.s E (π - π) + F.s E (π - π) * -F.s' E (π - π)) / 2 - 0 * ∫ (x : ℝ) in 0..π, F.s E (π - x) * F.s E (π - x)) - (f 0 * (-F.s' E (π - 0) * -F.s' E (π - 0)) + f2 0 * (F.s E (π - 0) * F.s E (π - 0)) - f1 0 * (-F.s' E (π - 0) * F.s E (π - 0) + F.s E (π - 0) * -F.s' E (π - 0)) / 2)‖ ≤ ε * (M * M) * 4
  simp only [sub_self, sub_zero, F.s0, F.s1, zero_mul, e] at p1 p2
  --> p1 : ‖f π * (F.s' E π * -1) + f2 π * (F.s E π * 0) - f1 0 * (F.s' E π * 0 + F.s E π * -1) / 2 - (f 0 * (1 * -F.s' E π) + f2 0 * 0 - f1 0 * (1 * F.s E π + 0) / 2)‖ ≤ ε * (M * M) * 4
  --> p2 : ‖f π * (-1 * -1) + f2 π * 0 - f1 0 * (-1 * 0 + 0) / 2 - (f 0 * (-F.s' E π * -F.s' E π) + f2 0 * (F.s E π * F.s E π) - f1 0 * (-F.s' E π * F.s E π + F.s E π * -F.s' E π) / 2)‖ ≤ ε * (M * M) * 4
  have ne := t.ne
  --> ne : F.s E π ≠ 0
  have b1 : ‖f1 0‖ ≤ 5 * M ^ 3 * ε := nle (t.inv *ₙ (p1 +ₙ d *ₙ (b -ₙ a))) (by field_simp; ring) (by rw [hu]; /-> ⊢ (10 + u) * (ε * ((10 + u) * (10 + u)) * 4 + (10 + u) * (ε + ε)) ≤ 5 * (10 + u) ^ 3 * ε -/ big)
  have b2 : ‖f2 0‖ ≤ M ^ 6 * ε := nle (t.inv *ₙ t.inv *ₙ (b -ₙ p2 -ₙ a *ₙ d *ₙ d) -ₙ t.inv *ₙ b1 *ₙ d) (by field_simp; ring) (by rw [hu]; /-> ⊢ (10 + u) * (10 + u) * (ε + ε * ((10 + u) * (10 + u)) * 4 + ε * (10 + u) * (10 + u)) + (10 + u) * (5 * (10 + u) ^ 3 * ε) * (10 + u) ≤ (10 + u) ^ 6 * ε -/ big)
  have l : ε ≤ M ^ 6 * ε := by rw [hu]; /-> ⊢ ε ≤ (10 + u) ^ 6 * ε -/ big
  rw [show M ^ 8 * ε = M ^ 2 * (M ^ 6 * ε) by ring]
  --> ⊢ ∀ x ∈ Icc 0 π, ‖f x‖ ≤ M ^ 2 * (M ^ 6 * ε) ∧ ‖f2 x‖ ≤ M ^ 2 * (M ^ 6 * ε)
  exact t.gr _ _ _ _ _ h (fun x hx => (hr x hx).trans l) (a.trans l) (b1.trans (by rw [hu]; big)) b2

theorem est {r q} {A K T : ℂ} {ε : ℝ} (h : Trial (fun x => V x - E) r q 1 A K T) (hr : ∀ x ∈ Icc 0 π, ‖r x‖ ≤ ε)
    (hq : ∀ x ∈ Icc 0 π, ‖q x‖ ≤ ε) (hA : ‖A‖ ≤ M) (sm : M ^ 8 * ε ≤ 1 / 2) :
    F.N E ≠ 0 ∧ ‖F.rho E - A‖ ≤ M ^ 18 * ε ∧ ‖F.kap E - K‖ ≤ M ^ 18 * ε ∧
      ∀ l, Trial (fun x => V x - E) (fun _ => 0) (fun _ => 0) 1 (F.rho E) (F.kap E) l → ‖l - T‖ ≤ M ^ 29 * ε := by
  obtain ⟨u, u0, hu⟩ := t.split
  --> u : ℝ;  u0 : 0 ≤ u;  hu : M = 10 + u
  have m0 : (0:ℝ) ∈ Icc 0 π := ⟨le_rfl, Real.pi_pos.le⟩
  have e0 : 0 ≤ ε := (norm_nonneg _).trans (hr 0 m0)
  have ne := t.ne
  --> ne : F.s E π ≠ 0
  have pne : (π : ℂ) ≠ 0 := by simp [Real.pi_ne_zero]
  have p4 : ‖(π : ℂ)‖ ≤ 4 := by rw [Complex.norm_of_nonneg Real.pi_pos.le]; /-> ⊢ π ≤ 4 -/ exact Real.pi_le_four
  obtain ⟨P, P1, P2, N, N1, N2, c, h1, h2, h3, h4, h5⟩ := h
  --> P P1 P2 N N1 N2 : ℝ → ℂ;  c : ℂ;  h1 : Tri (fun x => ↑(V x) - E) P P1 P2 r
  --> h2 : Tri (fun x => ↑(V x) - E) N N1 N2 fun x => q x + c
  --> h3 : P 0 = A ∧ P π = A ∧ P1 0 = 0 ∧ P1 π = 0 ∧ P2 0 = K ∧ P2 π = K ∧ N 0 = 0 ∧ N π = ↑π * A ∧ N1 π = N1 0 ∧ N2 0 = 0 ∧ N2 π = ↑π * K
  --> h4 : ∫ (x : ℝ) in 0..π, P x = ↑π * 1
  --> h5 : ∫ (x : ℝ) in 0..π, (↑x ^ 2 + ↑π ^ 2 / 3) * P x - 2 * ↑x * N x = ↑π * T
  obtain ⟨R, R1, R2, k1, k3, k4⟩ : ∃ R R1 R2, Tri (fun x => V x - E) R R1 R2 (fun _ => 0) ∧
      (R 0 = 1 ∧ R π = 1 ∧ R1 0 = 0 ∧ R1 π = 0 ∧ R2 0 = - F.c' E π / F.s E π) ∧ ∫ x in 0..π, R x = F.N E / F.s E π := by
    have a := (F.hc E).tri (F.hc E)
    --> a : Tri (fun x => ↑(V x) - E) (fun x => F.c E x * F.c E x) (fun x => F.c' E x * F.c E x + F.c E x * F.c' E x) (fun x => F.c' E x * F.c' E x) fun x => 0
    have b := (F.hs E).tri (F.hs E)
    --> b : Tri (fun x => ↑(V x) - E) (fun x => F.s E x * F.s E x) (fun x => F.s' E x * F.s E x + F.s E x * F.s' E x) (fun x => F.s' E x * F.s' E x) fun x => 0
    refine ⟨_, _, _, a.lin b 1 (- F.c' E π / F.s E π) (by simp), ⟨by simp, ?_, by simp, ?_, by simp⟩, ?_⟩
    --> ⊢ 1 * (F.c E π * F.c E π) + -F.c' E π / F.s E π * (F.s E π * F.s E π) = 1
    · have := F.wr E π
      --> this : F.c E π * F.s' E π - F.c' E π * F.s E π = 1
      rw [F.diag] at this
      --> this : F.c E π * F.c E π - F.c' E π * F.s E π = 1
      field_simp; /-> ⊢ F.c E π ^ 2 + -(F.c' E π * F.s E π) = 1 -/ linear_combination this
    --> ⊢ 1 * (F.c' E π * F.c E π + F.c E π * F.c' E π) + -F.c' E π / F.s E π * (F.s' E π * F.s E π + F.s E π * F.s' E π) = 0
    · rw [F.diag]; field_simp; /-> ⊢ F.c' E π * F.c E π * (1 + 1) * (1 + -1) = 0 -/ ring
    --> ⊢ ∫ (x : ℝ) in 0..π, 1 * (F.c E x * F.c E x) + -F.c' E π / F.s E π * (F.s E x * F.s E x) = F.N E / F.s E π
    · rw [int_lin a.ct b.ct _ _ fun _ => rfl, Fund.N]; generalize (∫ t in 0..π, F.s E t * F.s E t) = i; generalize (∫ t in 0..π, F.c E t * F.c E t) = j; field_simp; /-> i j : ℂ  ⊢ j * F.s E π + -(F.c' E π * i) = j * F.s E π - F.c' E π * i -/ ring
  --> R R1 R2 : ℝ → ℂ;  k1 : Tri (fun x => ↑(V x) - E) R R1 R2 fun x => 0
  --> k3 : R 0 = 1 ∧ R π = 1 ∧ R1 0 = 0 ∧ R1 π = 0 ∧ R2 0 = -F.c' E π / F.s E π
  --> k4 : ∫ (x : ℝ) in 0..π, R x = F.N E / F.s E π
  have bR := (t.stab (ε := 1) k1 (by simp) (by simp [k3]) (by simp [k3]) (by simp [k3]) 0 m0).2
  --> bR : ‖R2 0‖ ≤ M ^ 8 * 1
  have be := t.stab (h1.lin k1 1 (-A) (y := r) (by simp)) hr (by simp [h3, k3, e0]) (by simp [h3, k3, e0]) (by simp [h3, k3])
  --> be : ∀ x ∈ Icc 0 π, ‖1 * P x + -A * R x‖ ≤ M ^ 8 * ε ∧ ‖1 * P2 x + -A * R2 x‖ ≤ M ^ 8 * ε
  have b1 : ‖1 - A * (F.N E / (π * F.s E π))‖ ≤ M ^ 8 * ε :=
    mean_le (by rw [int_lin h1.ct k1.ct _ _ fun _ => rfl, h4, k4]; field_simp; ring) fun x hx => (be x hx).1
  have b2 := (be 0 m0).2
  --> b2 : ‖1 * P2 0 + -A * R2 0‖ ≤ M ^ 8 * ε
  simp only [h3, k3] at b2 bR
  --> b2 : ‖1 * K + -A * (-F.c' E π / F.s E π)‖ ≤ M ^ 8 * ε;  bR : ‖-F.c' E π / F.s E π‖ ≤ M ^ 8 * 1
  have nN : F.N E ≠ 0 := fun z => by rw [z] at b1; simp at b1; /-> z : F.N E = 0;  b1 : 1 ≤ M ^ 8 * ε  ⊢ False -/ linarith
  have b3 : ‖F.rho E - A‖ ≤ ‖F.rho E‖ * (M ^ 8 * ε) := nle (le_refl ‖F.rho E‖ *ₙ b1) (by rw [Fund.rho]; field_simp) le_rfl
  have b4 : ‖F.rho E‖ ≤ 2 * M := by
    have := b3 +ₙ hA
    --> this : ‖F.rho E - A + A‖ ≤ ‖F.rho E‖ * (M ^ 8 * ε) + M
    rw [sub_add_cancel] at this
    --> this : ‖F.rho E‖ ≤ ‖F.rho E‖ * (M ^ 8 * ε) + M
    nlinarith [norm_nonneg (F.rho E)]
  have b5 : ‖F.rho E - A‖ ≤ 2 * M * (M ^ 8 * ε) := b3.trans (by gcongr)
  have b6 : ‖F.kap E - K‖ ≤ 3 * M ^ 17 * ε := nle (bR *ₙ b5 -ₙ b2) (by rw [Fund.rho, Fund.kap]; field_simp; ring) (by rw [hu]; /-> ⊢ (10 + u) ^ 8 * 1 * (2 * (10 + u) * ((10 + u) ^ 8 * ε)) + (10 + u) ^ 8 * ε ≤ 3 * (10 + u) ^ 17 * ε -/ big)
  have b7 : ‖F.kap E‖ ≤ M ^ 8 * 1 * (2 * M) := nle (bR *ₙ b4) (by rw [Fund.rho, Fund.kap]; field_simp) le_rfl
  refine ⟨nN, b5.trans (by rw [hu]; big), b6.trans (by rw [hu]; big), ?_⟩
  --> ⊢ ∀ (l : ℂ), Trial (fun x => ↑(V x) - E) (fun x => 0) (fun x => 0) 1 (F.rho E) (F.kap E) l → ‖l - T‖ ≤ M ^ 29 * ε
  rintro l ⟨Q, Q1, Q2, O, O1, O2, d, g1, g2, g3, g4, g5⟩
  --> l : ℂ;  Q Q1 Q2 O O1 O2 : ℝ → ℂ;  d : ℂ;  g1 : Tri (fun x => ↑(V x) - E) Q Q1 Q2 fun x => 0
  --> g2 : Tri (fun x => ↑(V x) - E) O O1 O2 fun x => (fun x => 0) x + d
  --> g3 : Q 0 = F.rho E ∧ Q π = F.rho E ∧ Q1 0 = 0 ∧ Q1 π = 0 ∧ Q2 0 = F.kap E ∧ Q2 π = F.kap E ∧ O 0 = 0 ∧ O π = ↑π * F.rho E ∧ O1 π = O1 0 ∧ O2 0 = 0 ∧ O2 π = ↑π * F.kap E
  --> g4 : ∫ (x : ℝ) in 0..π, Q x = ↑π * 1
  --> g5 : ∫ (x : ℝ) in 0..π, (↑x ^ 2 + ↑π ^ 2 / 3) * Q x - 2 * ↑x * O x = ↑π * l
  have bQ := t.stab (ε := 2 * M) g1 (by simp; intros; linarith) (by simpa [g3]) (by simpa [g3]) (by simp [g3])
  --> bQ : ∀ x ∈ Icc 0 π, ‖Q x‖ ≤ M ^ 8 * (2 * M) ∧ ‖Q2 x‖ ≤ M ^ 8 * (2 * M)
  have bP := t.stab (ε := 2 * M * (M ^ 8 * ε)) (g1.lin h1 1 (-1) (y := fun x => - r x) (by simp))
    (fun x hx => by rw [norm_neg]; /-> x : ℝ;  hx : x ∈ Icc 0 π  ⊢ ‖r x‖ ≤ 2 * M * (M ^ 8 * ε) -/ exact (hr x hx).trans (by rw [hu]; /-> ⊢ ε ≤ 2 * (10 + u) * ((10 + u) ^ 8 * ε) -/ big))
    (nle b5 (by simp only [g3, h3]; ring) le_rfl) (nle b5 (by simp only [g3, h3]; ring) le_rfl) (by simp [g3, h3])
  --> bP : ∀ x ∈ Icc 0 π, ‖1 * Q x + -1 * P x‖ ≤ M ^ 8 * (2 * M * (M ^ 8 * ε)) ∧ ‖1 * Q2 x + -1 * P2 x‖ ≤ M ^ 8 * (2 * M * (M ^ 8 * ε))
  have tN := g2.lin h2 1 (-1) (y := fun x => - q x + (d - c)) (fun _ => by ring)
  --> tN : Tri (fun x => ↑(V x) - E) (fun x => 1 * O x + -1 * N x) (fun x => 1 * O1 x + -1 * N1 x) (fun x => 1 * O2 x + -1 * N2 x) fun x => -q x + (d - c)
  have hq' : ∀ x ∈ Icc 0 π, ‖- q x‖ ≤ ε := by simpa only [norm_neg] using hq
  have p := tN.pair g1 hq' fun x hx => (bQ x hx).1
  --> p : ‖((1 * O π + -1 * N π) * Q2 π + (1 * O2 π + -1 * N2 π) * Q π - (1 * O1 π + -1 * N1 π) * Q1 π / 2 - (d - c) * ∫ (x : ℝ) in 0..π, Q x) - ((1 * O 0 + -1 * N 0) * Q2 0 + (1 * O2 0 + -1 * N2 0) * Q 0 - (1 * O1 0 + -1 * N1 0) * Q1 0 / 2)‖ ≤ ε * (M ^ 8 * (2 * M)) * 4
  simp only [g3, h3, g4] at p
  --> p : ‖(1 * (↑π * F.rho E) + -1 * (↑π * A)) * F.kap E + (1 * (↑π * F.kap E) + -1 * (↑π * K)) * F.rho E - (1 * O1 0 + -1 * N1 0) * 0 / 2 - (d - c) * (↑π * 1) - ((1 * 0 + -1 * 0) * F.kap E + (1 * 0 + -1 * 0) * F.rho E - (1 * O1 0 + -1 * N1 0) * 0 / 2)‖ ≤ ε * (M ^ 8 * (2 * M)) * 4
  have ip : ‖(π : ℂ)⁻¹‖ ≤ 1 := by
    rw [norm_inv, Complex.norm_of_nonneg Real.pi_pos.le]; /-> ⊢ π⁻¹ ≤ 1 -/ exact inv_le_one_of_one_le₀ (by linarith [Real.pi_gt_three])
  have bc : ‖d - c‖ ≤ 11 * M ^ 18 * ε := nle (b5 *ₙ b7 +ₙ b6 *ₙ b4 -ₙ ip *ₙ p) (by field_simp; ring) (by rw [hu]; /-> ⊢ 2 * (10 + u) * ((10 + u) ^ 8 * ε) * ((10 + u) ^ 8 * 1 * (2 * (10 + u))) + 3 * (10 + u) ^ 17 * ε * (2 * (10 + u)) + 1 * (ε * ((10 + u) ^ 8 * (2 * (10 + u))) * 4) ≤ 11 * (10 + u) ^ 18 * ε -/ big)
  have bN := t.stab (ε := M ^ 20 * ε) tN (fun x hx => (hq' x hx +ₙ bc).trans (by rw [hu]; /-> x : ℝ;  hx : x ∈ Icc 0 π  ⊢ ε + 11 * (10 + u) ^ 18 * ε ≤ (10 + u) ^ 20 * ε -/ big))
    (by simp [g3, h3]; positivity) (nle (p4 *ₙ b5) (by simp only [g3, h3]; ring) (by rw [hu]; big)) (by simp [g3, h3])
  --> bN : ∀ x ∈ Icc 0 π, ‖1 * O x + -1 * N x‖ ≤ M ^ 8 * (M ^ 20 * ε) ∧ ‖1 * O2 x + -1 * N2 x‖ ≤ M ^ 8 * (M ^ 20 * ε)
  have := h1.ct; have := h2.ct; have := g1.ct; have := g2.ct
  --> this✝² : Continuous P;  this✝¹ : Continuous N;  this✝ : Continuous Q;  this : Continuous O
  refine mean_le (f := fun x => (x * x + π * π * (1 / 3)) * (1 * Q x + -1 * P x) - 2 * x * (1 * O x + -1 * N x)) ?_ fun x hx => ?_
  --> ⊢ ∫ (x : ℝ) in 0..π, (↑x * ↑x + ↑π * ↑π * (1 / 3)) * (1 * Q x + -1 * P x) - 2 * ↑x * (1 * O x + -1 * N x) = ↑π * (l - T)
  · rw [show π * (l - T) = 1 * (π * l) + -1 * (π * T) by ring, ← h5, ← g5]
    --> ⊢ … = (1 * ∫ (x : ℝ) in 0..π, (↑x ^ 2 + ↑π ^ 2 / 3) * Q x - 2 * ↑x * O x) + -1 * ∫ (x : ℝ) in 0..π, (↑x ^ 2 + ↑π ^ 2 / 3) * P x - 2 * ↑x * N x
    exact int_lin (by fun_prop) (by fun_prop) _ _ fun _ => by ring
  --> x : ℝ;  hx : x ∈ Icc 0 π
  --> ⊢ ‖(↑x * ↑x + ↑π * ↑π * (1 / 3)) * (1 * Q x + -1 * P x) - 2 * ↑x * (1 * O x + -1 * N x)‖ ≤ M ^ 29 * ε
  · have x4 : ‖(x : ℂ)‖ ≤ 4 := by rw [Complex.norm_of_nonneg hx.1]; /-> ⊢ x ≤ 4 -/ exact hx.2.trans Real.pi_le_four
    exact ((x4 *ₙ x4 +ₙ p4 *ₙ p4 *ₙ (by norm_num : ‖(1 / 3 : ℂ)‖ ≤ 1)) *ₙ (bP x hx).1 -ₙ (by simp : ‖(2 : ℂ)‖ ≤ 2) *ₙ x4 *ₙ (bN x hx).1).trans (by rw [hu]; /-> ⊢ (4 * 4 + 4 * 4 * 1) * ((10 + u) ^ 8 * (2 * (10 + u) * ((10 + u) ^ 8 * ε))) + 2 * 4 * ((10 + u) ^ 8 * ((10 + u) ^ 20 * ε)) ≤ (10 + u) ^ 29 * ε -/ big)

end Tame
end Wan
end

noncomputable section
set_option maxHeartbeats 2000000
namespace Wan
open MeasureTheory Set Filter Topology Function
open Complex (I)
open scoped ContDiff Real ComplexConjugate

/-! ## The lowest band -/

lemma Sol.smul {W y y' : ℝ → ℂ} (h : Sol W y y') (a : ℂ) : Sol W (fun x => a * y x) (fun x => a * y' x) :=
  fun x => ⟨(h x).1.const_mul a, ((h x).2.const_mul a).congr_deriv (by ring)⟩

lemma Sol.energy {E : ℝ} {u u' : ℝ → ℂ} {e : ℂ} (hu : Sol (fun x => potential x - E) u u') (he : ‖e‖ = 1)
    (u1 : u π = e * u 0) (u2 : u' π = e * u' 0) :
    ∫ x in 0..π, (‖u' x‖ ^ 2 + potential x * ‖u x‖ ^ 2) = E * ∫ x in 0..π, ‖u x‖ ^ 2 := by
  have := hu.c0; have := hu.c1
  --> this✝ : Continuous u;  this : Continuous u'
  have h := ftc (g := fun x => (‖u' x‖ ^ 2 + potential x * ‖u x‖ ^ 2) - E * ‖u x‖ ^ 2)
    (fun x => (dot_deriv (hu x).2 (hu x).1).congr_deriv (by simp only [nsq]; simp [dot]; ring)) (by fun_prop) 0 π
  --> h : ∫ (x : ℝ) in 0..π, ‖u' x‖ ^ 2 + potential x * ‖u x‖ ^ 2 - E * ‖u x‖ ^ 2 = dot (u' π) (u π) - dot (u' 0) (u 0)
  have k : dot (e * u' 0) (e * u 0) = ‖e‖ ^ 2 * dot (u' 0) (u 0) := by simp only [nsq]; simp [dot]; ring
  rw [intervalIntegral.integral_sub (Continuous.intervalIntegrable (by fun_prop) _ _) (Continuous.intervalIntegrable (by fun_prop) _ _),
    intervalIntegral.integral_const_mul, u1, u2, k, he] at h
  --> h : (∫ (x : ℝ) in 0..π, …) - E * ∫ (x : ℝ) in 0..π, ‖u x‖ ^ 2 = 1 ^ 2 * dot (u' 0) (u 0) - dot (u' 0) (u 0)
  linarith

namespace Fund
variable (F : Fund potential)
def d (E : ℝ) : ℝ := (F.c E π).re
def sg (E : ℝ) : ℝ := (F.s E π).re
lemma d_eq (E : ℝ) : F.c E π = F.d E := (Complex.conj_eq_iff_re.1 (F.real E π).1).symm
lemma sg_eq (E : ℝ) : F.s E π = F.sg E := (Complex.conj_eq_iff_re.1 (F.real E π).2.2).symm
def q (E k : ℝ) : ℝ := Real.sin (π * k) / F.sg E
def u (E k x : ℝ) : ℂ := F.c E x + I * F.q E k * F.s E x
def u' (E k x : ℝ) : ℂ := F.c' E x + I * F.q E k * F.s' E x
def nn (E k : ℝ) : ℝ := ∫ x in 0..π, ‖F.u E k x‖ ^ 2
@[simp] lemma u0 (E k) : F.u E k 0 = 1 := by simp [u]
@[simp] lemma u1 (E k) : F.u' E k 0 = I * F.q E k := by simp [u']
lemma hu (E k : ℝ) : Sol (fun x => potential x - E) (F.u E k) (F.u' E k) := fun x =>
  ⟨(F.hc E x).1.fun_add ((F.hs E x).1.const_mul _), ((F.hc E x).2.fun_add ((F.hs E x).2.const_mul _)).congr_deriv (by simp only [u]; /-> ⊢ (↑(potential x) - ↑E) * F.c (↑E) x + I * ↑(F.q E k) * ((↑(potential x) - ↑E) * F.s (↑E) x) = (↑(potential x) - ↑E) * (F.c (↑E) x + I * ↑(F.q E k) * F.s (↑E) x) -/ ring)⟩
lemma nn_pos (E k) : 0 < F.nn E k := by
  have := (F.hu E k).c0
  --> this : Continuous (F.u E k)
  exact intervalIntegral.integral_pos Real.pi_pos (by fun_prop) (fun _ _ => by positivity) ⟨0, ⟨le_rfl, Real.pi_pos.le⟩, by simp⟩

lemma smc : ContDiff ℝ ∞ (uncurry F.c) := contDiff_infty.2 fun n => (F.smooth n).1
lemma sms : ContDiff ℝ ∞ (uncurry F.s) := contDiff_infty.2 fun n => (F.smooth n).2.2.1
lemma smd : ContDiff ℝ ∞ F.d := Complex.reCLM.contDiff.comp (F.smc.comp (Complex.ofRealCLM.contDiff.prodMk contDiff_const))
lemma smsg : ContDiff ℝ ∞ F.sg := Complex.reCLM.contDiff.comp (F.sms.comp (Complex.ofRealCLM.contDiff.prodMk contDiff_const))

variable {top Y : ℝ} (S : Super potential top Y)
include S

lemma onshell {E k : ℝ} (hE : E ≤ top) (h : F.d E = Real.cos (π * k)) :
    F.u E k π = ph (π * k) * F.u E k 0 ∧ F.u' E k π = ph (π * k) * F.u' E k 0 ∧ F.c' E π = - F.q E k ^ 2 * F.s E π ∧
      F.N E = F.s E π * F.nn E k := by
  have ne := S.sig_ne F (E := E) hE
  --> ne : F.s ↑E π ≠ 0
  have w := F.wr E π
  --> w : F.c ↑E π * F.s' ↑E π - F.c' ↑E π * F.s ↑E π = 1
  have hq : (Real.sin (π * k) : ℂ) = F.q E k * F.s E π := by
    rw [q, Complex.ofReal_div, ← sg_eq]; /-> ⊢ ↑(Real.sin (π * k)) = ↑(Real.sin (π * k)) / F.s ↑E π * F.s ↑E π -/ field_simp
  have one : (Real.sin (π * k) : ℂ) ^ 2 + (Real.cos (π * k) : ℂ) ^ 2 = 1 := by simp
  rw [F.diag, d_eq, h] at w
  --> w : ↑(Real.cos (π * k)) * ↑(Real.cos (π * k)) - F.c' ↑E π * F.s ↑E π = 1
  rw [hq] at one
  --> one : (↑(F.q E k) * F.s ↑E π) ^ 2 + ↑(Real.cos (π * k)) ^ 2 = 1
  have hc : F.c' E π = - F.q E k ^ 2 * F.s E π := mul_right_cancel₀ ne (by linear_combination one - w)
  refine ⟨?_, ?_, hc, ?_⟩
  --> ⊢ F.u E k π = ph (π * k) * F.u E k 0
  · rw [u0, u, ph_eq, hq, d_eq, h]; /-> ⊢ ↑(Real.cos (π * k)) + I * ↑(F.q E k) * F.s ↑E π = (↑(Real.cos (π * k)) + ↑(F.q E k) * F.s ↑E π * I) * 1 -/ ring
  --> ⊢ F.u' E k π = ph (π * k) * F.u' E k 0
  · rw [u1, u', ph_eq, hq, F.diag, d_eq, h, hc]; /-> ⊢ -↑(F.q E k) ^ 2 * F.s ↑E π + I * ↑(F.q E k) * ↑(Real.cos (π * k)) = (↑(Real.cos (π * k)) + ↑(F.q E k) * F.s ↑E π * I) * (I * ↑(F.q E k)) -/ linear_combination - F.q E k ^ 2 * F.s E π * Complex.I_sq
  --> ⊢ F.N ↑E = F.s ↑E π * ↑(F.nn E k)
  · rw [nn, ← intervalIntegral.integral_ofReal, int_lin ((F.hc E).tri (F.hc E)).ct ((F.hs E).tri (F.hs E)).ct 1 (F.q E k ^ 2), N, hc]
    --> ⊢ (F.s ↑E π * ∫ (t : ℝ) in 0..π, F.c (↑E) t * F.c (↑E) t) - -↑(F.q E k) ^ 2 * F.s ↑E π * ∫ (t : ℝ) in 0..π, F.s (↑E) t * F.s (↑E) t = F.s ↑E π * ((1 * ∫ (x : ℝ) in 0..π, F.c (↑E) x * F.c (↑E) x) + ↑(F.q E k) ^ 2 * ∫ (x : ℝ) in 0..π, F.s (↑E) x * F.s (↑E) x)
    · ring
    --> ⊢ ∀ (x : ℝ), ↑(‖F.u E k x‖ ^ 2) = 1 * (F.c (↑E) x * F.c (↑E) x) + ↑(F.q E k) ^ 2 * (F.s (↑E) x * F.s (↑E) x)
    · intro x
      --> x : ℝ
      rw [← cmul]; simp only [u, map_add, map_mul, F.real, Complex.conj_I, Complex.conj_ofReal]
      --> ⊢ (F.c (↑E) x + -I * ↑(F.q E k) * F.s (↑E) x) * (F.c (↑E) x + I * ↑(F.q E k) * F.s (↑E) x) = …
      linear_combination - F.q E k ^ 2 * F.s E x ^ 2 * Complex.I_sq

lemma N_ne {E k : ℝ} (hE : E ≤ top) (h : F.d E = Real.cos (π * k)) : F.N E ≠ 0 := by
  rw [(F.onshell S hE h).2.2.2]
  --> ⊢ F.s ↑E π * ↑(F.nn E k) ≠ 0
  exact mul_ne_zero (S.sig_ne F hE) (by simpa using (F.nn_pos E k).ne')

lemma d_deriv {E k : ℝ} (hE : E ≤ top) (h : F.d E = Real.cos (π * k)) : ∃ z, z ≠ 0 ∧ HasStrictDerivAt F.d z E := by
  refine ⟨_, ?_, F.smd.contDiffAt.hasStrictDerivAt' (F.dd E).real_of_complex (by simp)⟩
  --> ⊢ (-F.N ↑E / 2).re ≠ 0
  have := F.N_ne S hE h
  --> this : F.N ↑E ≠ 0
  rw [(F.onshell S hE h).2.2.2, sg_eq] at this ⊢
  --> this : ↑(F.sg E) * ↑(F.nn E k) ≠ 0  ⊢ (-(↑(F.sg E) * ↑(F.nn E k)) / 2).re ≠ 0
  simpa using this

lemma uniq {E G k : ℝ} (hE : E ≤ top) (h : F.d E = Real.cos (π * k)) (hG : G ≤ top) (g : F.d G = Real.cos (π * k)) : E ≤ G := by
  obtain ⟨a1, a2, -⟩ := F.onshell S hE h
  --> a1 : F.u E k π = ph (π * k) * F.u E k 0;  a2 : F.u' E k π = ph (π * k) * F.u' E k 0
  obtain ⟨b1, b2, -⟩ := F.onshell S hG g
  --> b1 : F.u G k π = ph (π * k) * F.u G k 0;  b2 : F.u' G k π = ph (π * k) * F.u' G k 0
  have := S.ground pot_cont (norm_ph _) (F.hu E k) a1 a2 (fun x => (F.hu G k x).1) (F.hu G k).c1 b1 (by simp)
  --> this : ((top - E) * ∫ (x : ℝ) in 0..π, ‖F.u G k x - F.u E k x‖ ^ 2) + E * ∫ (x : ℝ) in 0..π, ‖F.u G k x‖ ^ 2 ≤ ∫ (x : ℝ) in 0..π, ‖F.u' G k x‖ ^ 2 + potential x * ‖F.u G k x‖ ^ 2
  rw [(F.hu G k).energy (norm_ph _) b1 b2] at this
  --> this : … ≤ G * ∫ (x : ℝ) in 0..π, ‖F.u G k x‖ ^ 2
  refine le_of_mul_le_mul_right (le_trans (le_add_of_nonneg_left ?_) this) (F.nn_pos G k)
  --> ⊢ 0 ≤ (top - E) * ∫ (x : ℝ) in 0..π, ‖F.u G k x - F.u E k x‖ ^ 2
  exact mul_nonneg (by linarith) (intervalIntegral.integral_nonneg Real.pi_pos.le fun _ _ => by positivity)

lemma dispersion {lo mid hi : ℝ} (ht : hi ≤ top) (hm : mid ∈ Icc lo hi) (h1 : 1 < F.d lo ^ 2) (h2 : F.d mid ^ 2 ≤ 1) (h3 : 1 < F.d hi ^ 2) :
    ∃ e : ℝ → ℝ, (ContDiff ℝ ∞ fun k => e (Real.cos (π * k))) ∧
      ∀ k, e (Real.cos (π * k)) ∈ Ioo lo hi ∧ F.d (e (Real.cos (π * k))) = Real.cos (π * k) := by
  have inn : ∀ E ∈ Icc lo hi, F.d E ∈ Icc (-1) 1 → E ∈ Ioo lo hi := fun E hE h =>
    ⟨hE.1.lt_of_ne (by rintro rfl; nlinarith [h.1, h.2]), hE.2.lt_of_ne (by rintro rfl; /-> E : ℝ;  h : F.d E ∈ Icc (-1) 1;  ht : E ≤ top;  hm : mid ∈ Icc lo E;  h3 : 1 < F.d E ^ 2;  hE : E ∈ Icc lo E  ⊢ False -/ nlinarith [h.1, h.2])⟩
  have op : ∀ v ∈ Icc (-1 : ℝ) 1, v ∈ F.d '' Icc lo hi → v ∈ interior (F.d '' Icc lo hi) := by
    rintro v hv ⟨E, hE, rfl⟩
    --> E : ℝ;  hE : E ∈ Icc lo hi;  hv : F.d E ∈ Icc (-1) 1  ⊢ F.d E ∈ interior (F.d '' Icc lo hi)
    obtain ⟨z, z0, dz⟩ := F.d_deriv S (k := Real.arccos (F.d E) / π) (hE.2.trans ht)
      (by rw [mul_div_cancel₀ _ Real.pi_ne_zero, Real.cos_arccos hv.1 hv.2])
    --> z : ℝ;  z0 : z ≠ 0;  dz : HasStrictDerivAt F.d z E
    rw [mem_interior_iff_mem_nhds, ← dz.map_nhds_eq z0]
    --> ⊢ F.d '' Icc lo hi ∈ map F.d (𝓝 E)
    exact image_mem_map (Icc_mem_nhds (inn E hE hv).1 (inn E hE hv).2)
  have m : F.d mid ∈ Icc (-1) 1 := abs_le.1 ((sq_le_one_iff_abs_le_one _).1 h2)
  have all : Icc (-1 : ℝ) 1 ⊆ interior (F.d '' Icc lo hi) :=
    isPreconnected_Icc.subset_left_of_subset_union isOpen_interior (isCompact_Icc.image F.smd.continuous).isClosed.isOpen_compl
      (disjoint_compl_right.mono_left interior_subset) (fun v hv => (em _).imp (op v hv) id) ⟨_, m, op _ m ⟨_, hm, rfl⟩⟩
  have ex : ∀ v ∈ Icc (-1 : ℝ) 1, ∃ E, E ∈ Ioo lo hi ∧ F.d E = v := fun v hv => by
    --> v : ℝ;  hv : v ∈ Icc (-1) 1  ⊢ ∃ E ∈ Ioo lo hi, F.d E = v
    obtain ⟨E, hE, rfl⟩ := interior_subset (all hv)
    --> E : ℝ;  hE : E ∈ Icc lo hi;  hv : F.d E ∈ Icc (-1) 1  ⊢ ∃ E_1 ∈ Ioo lo hi, F.d E_1 = F.d E
    exact ⟨E, inn E hE hv, rfl⟩
  choose! e he using ex
  --> e : ℝ → ℝ;  he : ∀ v ∈ Icc (-1) 1, e v ∈ Ioo lo hi ∧ F.d (e v) = v
  have he := fun k => he _ (Real.cos_mem_Icc (π * k))
  --> he : ∀ (k : ℝ), e (Real.cos (π * k)) ∈ Ioo lo hi ∧ F.d (e (Real.cos (π * k))) = Real.cos (π * k)
  refine ⟨e, contDiff_iff_contDiffAt.2 fun k => ?_, he⟩
  --> k : ℝ  ⊢ ContDiffAt ℝ ∞ (fun k => e (Real.cos (π * k))) k
  obtain ⟨z, z0, dz⟩ := F.d_deriv S ((he k).1.2.le.trans ht) (he k).2
  --> z : ℝ;  z0 : z ≠ 0;  dz : HasStrictDerivAt F.d z (e (Real.cos (π * k)))
  have c : ContDiffAt ℝ ∞ F.d (e (Real.cos (π * k))) := F.smd.contDiffAt
  have df := dz.hasDerivAt.hasFDerivAt_equiv z0
  --> df : HasFDerivAt F.d (↑((ContinuousLinearEquiv.unitsEquivAut ℝ) (Units.mk0 z z0))) (e (Real.cos (π * k)))
  obtain ⟨i, i1, i2, i3⟩ : ∃ i : ℝ → ℝ, ContDiffAt ℝ ∞ i (F.d (e (Real.cos (π * k)))) ∧ i (F.d (e (Real.cos (π * k)))) = e (Real.cos (π * k)) ∧
      ∀ᶠ v in 𝓝 (F.d (e (Real.cos (π * k)))), F.d (i v) = v :=
    ⟨_, c.to_localInverse df (by simp), c.localInverse_apply_image df (by simp), (c.hasStrictFDerivAt' df (by simp)).eventually_right_inverse⟩
  rw [(he k).2] at i1 i2 i3
  --> i1 : ContDiffAt ℝ ∞ i (Real.cos (π * k));  i2 : i (Real.cos (π * k)) = e (Real.cos (π * k))
  --> i3 : ∀ᶠ (v : ℝ) in 𝓝 (Real.cos (π * k)), F.d (i v) = v
  have cc : ContDiffAt ℝ ∞ (fun k => Real.cos (π * k)) k := by fun_prop
  have ci := ContDiffAt.comp (f := fun k => Real.cos (π * k)) k i1 cc
  --> ci : ContDiffAt ℝ ∞ (i ∘ fun k => Real.cos (π * k)) k
  refine ci.congr_of_eventuallyEq ?_
  --> ⊢ (fun k => e (Real.cos (π * k))) =ᶠ[𝓝 k] i ∘ fun k => Real.cos (π * k)
  filter_upwards [cc.continuousAt.eventually i3, ci.continuousAt.eventually_lt (continuousAt_const (y := hi)) (by simpa [i2] using (he k).1.2)] with p p1 p2
  --> p : ℝ;  p1 : F.d (i (Real.cos (π * p))) = Real.cos (π * p)
  --> p2 : (i ∘ fun k => Real.cos (π * k)) p < hi
  --> ⊢ e (Real.cos (π * p)) = (i ∘ fun k => Real.cos (π * k)) p
  exact le_antisymm (F.uniq S ((he p).1.2.le.trans ht) (he p).2 (p2.le.trans ht) p1) (F.uniq S (p2.le.trans ht) p1 ((he p).1.2.le.trans ht) (he p).2)

theorem band {lo mid hi : ℝ} (ht : hi ≤ top) (hm : mid ∈ Icc lo hi) (h1 : 1 < F.d lo ^ 2) (h2 : F.d mid ^ 2 ≤ 1) (h3 : 1 < F.d hi ^ 2) :
    ∃ (B : Bloch) (a b : ℝ → ℝ), ContDiff ℝ ∞ a ∧ ContDiff ℝ ∞ b ∧ (∀ k, B.ψ k 0 = a k) ∧ (∀ k, Dx B.ψ k 0 = I * b k) ∧
      ∀ k, B.En k ∈ Ioo lo hi ∧ F.N (B.En k) ≠ 0 ∧ F.rho (B.En k) = π * (a k * a k) ∧ F.kap (B.En k) = π * (b k * b k) ∧
        (b k = 0 → Real.sin (π * k) = 0) := by
  obtain ⟨En, smE, he, ev, per⟩ : ∃ En : ℝ → ℝ, ContDiff ℝ ∞ En ∧ (∀ k, En k ∈ Ioo lo hi ∧ F.d (En k) = Real.cos (π * k)) ∧
      (∀ k, En (-k) = En k) ∧ ∀ k, En (k + 2) = En k := by
    obtain ⟨e, a, b⟩ := F.dispersion S ht hm h1 h2 h3
    --> e : ℝ → ℝ;  a : ContDiff ℝ ∞ fun k => e (Real.cos (π * k))
    --> b : ∀ (k : ℝ), e (Real.cos (π * k)) ∈ Ioo lo hi ∧ F.d (e (Real.cos (π * k))) = Real.cos (π * k)
    exact ⟨_, a, b, by simp, by simp [mul_add, mul_comm π 2]⟩
  have le : ∀ k, En k ≤ top := fun k => (he k).1.2.le.trans ht
  have os := fun k => F.onshell S (le k) (he k).2
  --> os : ∀ (k : ℝ), F.u (En k) k π = ph (π * k) * F.u (En k) k 0 ∧ F.u' (En k) k π = ph (π * k) * F.u' (En k) k 0 ∧ F.c' ↑(En k) π = -↑(F.q (En k) k) ^ 2 * F.s ↑(En k) π ∧ F.N ↑(En k) = F.s ↑(En k) π * ↑(F.nn (En k) k)
  have sne : ∀ k, F.sg (En k) ≠ 0 := fun k => by simpa [sg_eq] using S.sig_ne F (E := En k) (le k)
  have oR := Complex.ofRealCLM.contDiff (n := ∞)
  --> oR : ContDiff ℝ ∞ ⇑Complex.ofRealCLM
  have smq : ContDiff ℝ ∞ fun k => F.q (En k) k := ContDiff.div (by fun_prop) (F.smsg.comp smE) sne
  have smu : ContDiff ℝ ∞ fun p : ℝ × ℝ => F.u (En p.1) p.1 p.2 := by
    have : ContDiff ℝ ∞ fun p : ℝ × ℝ => ((En p.1 : ℂ), p.2) := (oR.comp (smE.comp contDiff_fst)).prodMk contDiff_snd
    exact (F.smc.comp this).add ((contDiff_const.mul (oR.comp (smq.comp contDiff_fst))).mul (F.sms.comp this))
  have smn : ContDiff ℝ ∞ fun k => F.nn (En k) k :=
    contDiff_infty.2 fun n => contDiff_intg 0 π n (contDiff_infty.1 (smu.norm_sq ℝ) n)
  have uper : ∀ k x, F.u (En k) (k + 2) x = F.u (En k) k x := by simp [u, q, mul_add, mul_comm π 2]
  have ucj : ∀ k x, F.u (En k) (-k) x = conj (F.u (En k) k x) := fun k x => by
    --> k x : ℝ  ⊢ F.u (En k) (-k) x = (starRingEnd ℂ) (F.u (En k) k x)
    have : F.q (En k) (-k) = - F.q (En k) k := by simp [q, neg_div]
    simp [u, this, F.real]
  obtain ⟨a, sma, a2, aev, aper⟩ : ∃ a : ℝ → ℝ, ContDiff ℝ ∞ a ∧ (∀ k, a k ^ 2 * F.nn (En k) k = 1) ∧ (∀ k, a (-k) = a k) ∧ ∀ k, a (k + 2) = a k :=
    ⟨fun k => (√(F.nn (En k) k))⁻¹, (smn.sqrt fun k => (F.nn_pos _ _).ne').inv fun k => (Real.sqrt_pos.2 (F.nn_pos _ _)).ne',
      fun k => by simp [(F.nn_pos _ _).le, (F.nn_pos _ _).ne'], by simp [nn, ev, ucj], by simp [nn, per, uper]⟩
  have a0 : ∀ k, a k ≠ 0 := fun k h => by simpa [h] using a2 k
  let ψ : ℝ → ℝ → ℂ := fun k x => a k * F.u (En k) k x
  have sm : Sm ψ := (oR.comp (sma.comp contDiff_fst)).mul smu
  have dx : ∀ k, Dx ψ k = fun x => a k * F.u' (En k) k x := fun k => funext fun x => (sm.hx k x).unique ((F.hu _ k x).1.const_mul _)
  have sol : ∀ k, Sol (fun x => potential x - En k) (ψ k) (Dx ψ k) := fun k => dx k ▸ (F.hu _ k).smul _
  have b1 : ∀ k, ψ k π = ph (π * k) * ψ k 0 := fun k => by simp only [ψ, (os k).1]; /-> k : ℝ  ⊢ ↑(a k) * (ph (π * k) * F.u (En k) k 0) = ph (π * k) * (↑(a k) * F.u (En k) k 0) -/ ring
  have b2 : ∀ k, Dx ψ k π = ph (π * k) * Dx ψ k 0 := fun k => by simp only [dx, (os k).2.1]; /-> k : ℝ  ⊢ ↑(a k) * (ph (π * k) * F.u' (En k) k 0) = ph (π * k) * (↑(a k) * F.u' (En k) k 0) -/ ring
  have nrm : ∀ k, ∫ x in 0..π, ‖ψ k x‖ ^ 2 = 1 := fun k => by simpa [ψ, mul_pow, nn] using a2 k
  have ne : ∀ k, ψ k 0 ≠ 0 := by simpa [ψ] using a0
  refine ⟨⟨ψ, En, ⟨sm, by simp only [ψ, aper, per, uper, implies_true], fun k x => ?_⟩, smE, sol, by simp [ψ, aev, ev, ucj],
    by simp [ψ, u, F.parity, F.real], nrm, ne, fun k => by rw [(sol k).energy (norm_ph _) (b1 k) (b2 k), nrm, mul_one], ?_⟩,
    a, fun k => a k * F.q (En k) k, sma, sma.mul smq, by simp [ψ], fun k => by simp [dx]; ring, fun k => ⟨(he k).1, F.N_ne S (le k) (he k).2, ?_⟩⟩
  --> k x : ℝ  ⊢ ψ k (x + π) = ph (π * k) * ψ k x
  · have s2 : Sol (fun x => potential x - En k) (fun x => ψ k (x + π)) (fun x => Dx ψ k (x + π)) := fun x =>
      ⟨(sol k _).1.comp_add_const x π, ((sol k _).2.comp_add_const x π).congr_deriv (by simp only [pot_per x])⟩
    rw [(F.expand s2 x).1, (F.expand (sol k) x).1, zero_add, b1, b2]; /-> ⊢ ph (π * k) * ψ k 0 * F.c (↑(En k)) x + ph (π * k) * Dx ψ k 0 * F.s (↑(En k)) x = ph (π * k) * (ψ k 0 * F.c (↑(En k)) x + Dx ψ k 0 * F.s (↑(En k)) x) -/ ring
  --> ⊢ ∀ (k : ℝ) (f f' : ℝ → ℂ), (∀ (x : ℝ), HasDerivAt f (f' x) x) → Continuous f' → f π = ph (π * k) * f 0 → ∫ (x : ℝ) in 0..π, ‖f x‖ ^ 2 = 1 → En k ≤ ∫ (x : ℝ) in 0..π, ‖f' x‖ ^ 2 + potential x * ‖f x‖ ^ 2 ∧ (∫ (x : ℝ) in 0..π, ‖f' x‖ ^ 2 + potential x * ‖f x‖ ^ 2 ≤ En k → ∀ x ∈ Icc 0 π, f x = f 0 / ψ k 0 * ψ k x)
  · intro k f f' df cf bc n1
    --> k : ℝ;  f f' : ℝ → ℂ;  df : ∀ (x : ℝ), HasDerivAt f (f' x) x;  cf : Continuous f'
    --> bc : f π = ph (π * k) * f 0;  n1 : ∫ (x : ℝ) in 0..π, ‖f x‖ ^ 2 = 1
    have := S.ground pot_cont (norm_ph (π * k)) ((sol k).smul (f 0 / ψ k 0)) (by rw [b1]; ring) (by rw [b2]; ring) df cf bc
      (div_mul_cancel₀ _ (ne k)).symm
    --> this : ((top - En k) * ∫ (x : ℝ) in 0..π, ‖f x - f 0 / ψ k 0 * ψ k x‖ ^ 2) + En k * ∫ (x : ℝ) in 0..π, ‖f x‖ ^ 2 ≤ ∫ (x : ℝ) in 0..π, ‖f' x‖ ^ 2 + potential x * ‖f x‖ ^ 2
    rw [n1] at this
    --> this : … + En k * 1 ≤ …
    have gap : 0 < top - En k := by linarith [(he k).1.2]
    constructor
    --> ⊢ En k ≤ ∫ (x : ℝ) in 0..π, ‖f' x‖ ^ 2 + potential x * ‖f x‖ ^ 2
    · have p : 0 ≤ ∫ x in 0..π, ‖f x - f 0 / ψ k 0 * ψ k x‖ ^ 2 := intervalIntegral.integral_nonneg Real.pi_pos.le fun _ _ => by positivity
      nlinarith
    --> ⊢ ∫ (x : ℝ) in 0..π, ‖f' x‖ ^ 2 + potential x * ‖f x‖ ^ 2 ≤ En k → ∀ x ∈ Icc 0 π, f x = f 0 / ψ k 0 * ψ k x
    · intro h x hx
      --> h : ∫ (x : ℝ) in 0..π, ‖f' x‖ ^ 2 + potential x * ‖f x‖ ^ 2 ≤ En k;  x : ℝ;  hx : x ∈ Icc 0 π
      by_contra hne
      --> hne : ¬f x = f 0 / ψ k 0 * ψ k x  ⊢ False
      have c1 := cont_of df
      --> c1 : Continuous f
      have c2 := (sol k).c0
      --> c2 : Continuous (ψ k)
      have p : 0 < ∫ x in 0..π, ‖f x - f 0 / ψ k 0 * ψ k x‖ ^ 2 := intervalIntegral.integral_pos Real.pi_pos
        ((c1.sub (continuous_const.mul c2)).norm.pow 2).continuousOn
        (fun _ _ => by positivity) ⟨x, hx, pow_pos (norm_pos_iff.2 (sub_ne_zero.2 hne)) 2⟩
      nlinarith
  --> k : ℝ  ⊢ (long)
  · have n : (F.nn (En k) k : ℂ) = ((a k : ℂ) ^ 2)⁻¹ := by norm_cast; /-> ⊢ F.nn (En k) k = (a k ^ 2)⁻¹ -/ exact eq_inv_of_mul_eq_one_right (a2 k)
    have := S.sig_ne F (E := En k) (le k)
    --> this : F.s ↑(En k) π ≠ 0  ⊢ (long)
    simp only [rho, kap, (os k).2.2, n]
    --> ⊢ ↑π * F.s ↑(En k) π / (F.s ↑(En k) π * (↑(a k) ^ 2)⁻¹) = ↑π * (↑(a k) * ↑(a k)) ∧ -(↑π * (-↑(F.q (En k) k) ^ 2 * F.s ↑(En k) π)) / (F.s ↑(En k) π * (↑(a k) ^ 2)⁻¹) = ↑π * (↑(a k * F.q (En k) k) * ↑(a k * F.q (En k) k)) ∧ (a k * F.q (En k) k = 0 → Real.sin (π * k) = 0)
    refine ⟨by field_simp, by push_cast; field_simp, by simp [a0, q, sne]⟩

omit S
lemma sign_eq (E : ℝ) : ∃ p, 0 ≤ p ∧ (F.rho E * F.kap E).re = p * (1 - F.d E ^ 2) := by
  obtain ⟨n, hn⟩ : ∃ n : ℝ, F.N E = n := Complex.conj_eq_iff_real.1 (by
    --> ⊢ (starRingEnd ℂ) (F.N ↑E) = F.N ↑E
    simp only [N, map_sub, map_mul, ← intervalIntegral.intervalIntegral_conj, F.real])
  refine ⟨(π / n) ^ 2, sq_nonneg _, ?_⟩
  --> ⊢ (F.rho ↑E * F.kap ↑E).re = (π / n) ^ 2 * (1 - F.d E ^ 2)
  rw [← Complex.ofReal_re (_ * (1 - _))]; congr 1
  --> ⊢ F.rho ↑E * F.kap ↑E = ↑((π / n) ^ 2 * (1 - F.d E ^ 2))
  have w := F.wr E π
  --> w : F.c ↑E π * F.s' ↑E π - F.c' ↑E π * F.s ↑E π = 1
  rw [F.diag, d_eq] at w
  --> w : ↑(F.d E) * ↑(F.d E) - F.c' ↑E π * F.s ↑E π = 1
  rw [rho, kap, hn]; push_cast
  --> ⊢ ↑π * F.s ↑E π / ↑n * (-(↑π * F.c' ↑E π) / ↑n) = (↑π / ↑n) ^ 2 * (1 - ↑(F.d E) ^ 2)
  linear_combination (π / n : ℂ) ^ 2 * w
end Fund

/-! ## The quantum metric as a function of the energy -/

lemma smD {f : ℝ → ℝ} (h : ContDiff ℝ ∞ f) : ∃ g, ContDiff ℝ ∞ g ∧ ∀ x, HasDerivAt f (g x) x :=
  ⟨deriv f, (contDiff_infty_iff_deriv.1 h).2, fun x => ((contDiff_infty_iff_deriv.1 h).1 x).hasDerivAt⟩

lemma deq {f g : ℝ → ℂ} {a b : ℂ} {k : ℝ} (hf : HasDerivAt f a k) (hg : HasDerivAt g b k) (e : ∀ k, f k = g k) : a = b :=
  hf.unique (funext e ▸ hg)

lemma cj_deriv {f : ℝ → ℂ} {a : ℂ} {k : ℝ} (hf : HasDerivAt f a k) : HasDerivAt (fun x => conj (f x)) (conj a) k := hf.star

lemma QP.ends {G : ℝ → ℝ → ℂ} (h : QP G) {z : ℂ} {a a1 a2 : ℝ → ℝ} (d1 : ∀ k, HasDerivAt a (a1 k) k) (d2 : ∀ k, HasDerivAt a1 (a2 k) k)
    (e0 : ∀ k, G k 0 = z * a k) (k : ℝ) :
    G k 0 = z * a k ∧ Dk G k 0 = z * a1 k ∧ Dk (Dk G) k 0 = z * a2 k ∧ G k π = ph (π * k) * (z * a k) ∧
    Dk G k π = ph (π * k) * (z * (a1 k + I * π * a k)) ∧ Dk (Dk G) k π = ph (π * k) * (z * (a2 k + 2 * I * π * a1 k + (I * π) ^ 2 * a k)) := by
  have e1 := fun k => deq (h.sm.hk k 0) ((d1 k).ofReal_comp.const_mul z) e0
  --> e1 : ∀ (k : ℝ), Dk G k 0 = z * ↑(a1 k)
  have p0 : ∀ k, G k π = ph (π * k) * (z * a k) := fun k => by rw [← e0, ← h.qp, zero_add]
  have dp := fun k => ph_deriv ((hasDerivAt_id' k).const_mul π)
  --> dp : ∀ (k : ℝ), HasDerivAt (fun x => ph (π * x)) (ph (π * k) * (↑(π * 1) * I)) k
  have p1 : ∀ k, Dk G k π = ph (π * k) * (z * (a1 k + I * π * a k)) := fun k =>
    (deq (h.sm.hk k π) ((dp k).fun_mul ((d1 k).ofReal_comp.const_mul z)) p0).trans (by push_cast; /-> ⊢ ph (π * k) * (↑π * 1 * I) * (z * ↑(a k)) + ph (π * k) * (z * ↑(a1 k)) = … -/ ring)
  exact ⟨e0 k, e1 k, deq (h.sm.dk.hk k 0) ((d2 k).ofReal_comp.const_mul z) e1, p0 k, p1 k,
    (deq (h.sm.dk.hk k π) ((dp k).fun_mul (((d2 k).ofReal_comp.fun_add ((d1 k).ofReal_comp.const_mul (I * π))).const_mul z)) p1).trans (by push_cast; /-> ⊢ ph (π * k) * (↑π * 1 * I) * (z * (↑(a1 k) + I * ↑π * ↑(a k))) + ph (π * k) * (z * (↑(a2 k) + I * ↑π * ↑(a1 k))) = … -/ ring)⟩

lemma Bloch.formula (B : Bloch) {a a1 a2 b b1 b2 E1 E2 : ℝ → ℝ}
    (da : ∀ k, HasDerivAt a (a1 k) k) (da1 : ∀ k, HasDerivAt a1 (a2 k) k)
    (db : ∀ k, HasDerivAt b (b1 k) k) (db1 : ∀ k, HasDerivAt b1 (b2 k) k)
    (dE : ∀ k, HasDerivAt B.En (E1 k) k) (dE1 : ∀ k, HasDerivAt E1 (E2 k) k)
    (ha : ∀ k, B.ψ k 0 = a k) (hb : ∀ k, Dx B.ψ k 0 = I * b k) (k : ℝ) :
    (E1 k : ℂ) = 2 * π * a k * b k ∧ ∃ l, Trial (fun x => potential x - B.En k) (fun _ => 0) (fun _ => 0) 1 (π * (a k * a k)) (π * (b k * b k)) l ∧
      6 * a k * b k * (B.g k - l) = 4 * a1 k * b1 k - a k * b2 k - a2 k * b k := by
  have s := B.qp.sm
  --> s : Sm B.ψ
  have A := B.qp.ends (z := 1) da da1 (by simpa using ha) k
  --> A : B.ψ k 0 = 1 * ↑(a k) ∧ Dk B.ψ k 0 = 1 * ↑(a1 k) ∧ Dk (Dk B.ψ) k 0 = 1 * ↑(a2 k) ∧ B.ψ k π = ph (π * k) * (1 * ↑(a k)) ∧ Dk B.ψ k π = ph (π * k) * (1 * (↑(a1 k) + I * ↑π * ↑(a k))) ∧ Dk (Dk B.ψ) k π = ph (π * k) * (1 * (↑(a2 k) + 2 * I * ↑π * ↑(a1 k) + (I * ↑π) ^ 2 * ↑(a k)))
  have C := B.qp.dx.ends db db1 hb k
  --> C : Dx B.ψ k 0 = I * ↑(b k) ∧ Dk (Dx B.ψ) k 0 = I * ↑(b1 k) ∧ Dk (Dk (Dx B.ψ)) k 0 = I * ↑(b2 k) ∧ Dx B.ψ k π = ph (π * k) * (I * ↑(b k)) ∧ Dk (Dx B.ψ) k π = ph (π * k) * (I * (↑(b1 k) + I * ↑π * ↑(b k))) ∧ Dk (Dk (Dx B.ψ)) k π = ph (π * k) * (I * (↑(b2 k) + 2 * I * ↑π * ↑(b1 k) + (I * ↑π) ^ 2 * ↑(b k)))
  have o0 : ∀ k x, Dx (Dx B.ψ) k x = (potential x - B.En k) * B.ψ k x := fun k x => (s.dx.hx k x).unique (B.sol k x).2
  have o1 := fun k x => deq (s.dx.dx.hk k x) (((dE k).ofReal_comp.const_sub (potential x : ℂ)).fun_mul (s.hk k x)) (o0 · x)
  --> o1 : ∀ (k x : ℝ), Dk (Dx (Dx B.ψ)) k x = -↑(E1 k) * B.ψ k x + (↑(potential x) - ↑(B.En k)) * Dk B.ψ k x
  have o2 := fun x => deq (s.dx.dx.dk.hk k x) (((dE1 k).ofReal_comp.fun_neg.fun_mul (s.hk k x)).fun_add
    (((dE k).ofReal_comp.const_sub (potential x : ℂ)).fun_mul (s.dk.hk k x))) (o1 · x)
  --> o2 : ∀ (x : ℝ), Dk (Dk (Dx (Dx B.ψ))) k x = -↑(E2 k) * B.ψ k x + -↑(E1 k) * Dk B.ψ k x + (-↑(E1 k) * Dk B.ψ k x + (↑(potential x) - ↑(B.En k)) * Dk (Dk B.ψ) k x)
  have u0 := s.hx k
  --> u0 : ∀ (x : ℝ), HasDerivAt (B.ψ k) (Dx B.ψ k x) x
  have v0 := fun x => (B.sol k x).2
  --> v0 : ∀ (x : ℝ), HasDerivAt (Dx B.ψ k) ((fun x => ↑(potential x) - ↑(B.En k)) x * B.ψ k x) x
  have u1 := s.dk.hx k
  --> u1 : ∀ (x : ℝ), HasDerivAt (Dk B.ψ k) (Dx (Dk B.ψ) k x) x
  have v1 := s.dx.dk.hx k
  --> v1 : ∀ (x : ℝ), HasDerivAt (Dk (Dx B.ψ) k) (Dx (Dk (Dx B.ψ)) k x) x
  have u2 := s.dk.dk.hx k
  --> u2 : ∀ (x : ℝ), HasDerivAt (Dk (Dk B.ψ) k) (Dx (Dk (Dk B.ψ)) k x) x
  have v2 := s.dx.dk.dk.hx k
  --> v2 : ∀ (x : ℝ), HasDerivAt (Dk (Dk (Dx B.ψ)) k) (Dx (Dk (Dk (Dx B.ψ))) k x) x
  simp only [s.comm, s.dk.comm, s.dx.comm, s.dx.dk.comm, o1, o2] at u1 v1 u2 v2 v0
  --> v0 : ∀ (x : ℝ), HasDerivAt (Dx B.ψ k) ((↑(potential x) - ↑(B.En k)) * B.ψ k x) x
  --> u1 : ∀ (x : ℝ), HasDerivAt (Dk B.ψ k) (Dk (Dx B.ψ) k x) x
  --> v1 : ∀ (x : ℝ), HasDerivAt (Dk (Dx B.ψ) k) (-↑(E1 k) * B.ψ k x + (↑(potential x) - ↑(B.En k)) * Dk B.ψ k x) x
  --> u2 : ∀ (x : ℝ), HasDerivAt (Dk (Dk B.ψ) k) (Dk (Dk (Dx B.ψ)) k x) x
  --> v2 : ∀ (x : ℝ), HasDerivAt (Dk (Dk (Dx B.ψ)) k) (-↑(E2 k) * B.ψ k x + -↑(E1 k) * Dk B.ψ k x + (-↑(E1 k) * Dk B.ψ k x + (↑(potential x) - ↑(B.En k)) * Dk (Dk B.ψ) k x)) x
  have n0 : ∫ x in 0..π, conj (B.ψ k x) * B.ψ k x = 1 := by simp only [cmul, intervalIntegral.integral_ofReal, B.nrm]; /-> ⊢ ↑1 = 1 -/ simp
  have n1 := B.dnorm k
  --> n1 : ∫ (x : ℝ) in 0..π, (starRingEnd ℂ) (Dk B.ψ k x) * B.ψ k x + (starRingEnd ℂ) (B.ψ k x) * Dk B.ψ k x = 0
  have c0 := s.ct; have c1 := s.dk.ct; have c2 := s.dk.dk.ct
  --> c0 : Continuous (uncurry B.ψ);  c1 : Continuous (uncurry (Dk B.ψ))
  --> c2 : Continuous (uncurry (Dk (Dk B.ψ)))
  have n2 := deq (hasDerivAt_intg (F := fun k x => conj (Dk B.ψ k x) * B.ψ k x + conj (B.ψ k x) * Dk B.ψ k x)
    (F' := fun k x => conj (Dk (Dk B.ψ) k x) * B.ψ k x + conj (Dk B.ψ k x) * Dk B.ψ k x + (conj (Dk B.ψ k x) * Dk B.ψ k x + conj (B.ψ k x) * Dk (Dk B.ψ) k x))
    (by unfold uncurry; fun_prop) (by unfold uncurry; /-> ⊢ Continuous fun a => (fun k x => (starRingEnd ℂ) (Dk (Dk B.ψ) k x) * B.ψ k x + (starRingEnd ℂ) (Dk B.ψ k x) * Dk B.ψ k x + ((starRingEnd ℂ) (Dk B.ψ k x) * Dk B.ψ k x + (starRingEnd ℂ) (B.ψ k x) * Dk (Dk B.ψ) k x)) a.1 a.2 -/ fun_prop)
    (fun k x => ((cj_deriv (s.dk.hk k x)).fun_mul (s.hk k x)).fun_add ((cj_deriv (s.hk k x)).fun_mul (s.dk.hk k x))) 0 π k)
    (hasDerivAt_const k 0) B.dnorm
  --> n2 : ∫ (x : ℝ) in 0..π, (starRingEnd ℂ) (Dk (Dk B.ψ) k x) * B.ψ k x + (starRingEnd ℂ) (Dk B.ψ k x) * Dk B.ψ k x + ((starRingEnd ℂ) (Dk B.ψ k x) * Dk B.ψ k x + (starRingEnd ℂ) (B.ψ k x) * Dk (Dk B.ψ) k x) = 0
  have hg : (B.g k : ℂ) = ∫ x in 0..π, conj (x * B.ψ k x + I * Dk B.ψ k x) * (x * B.ψ k x + I * Dk B.ψ k x) := by
    simp only [cmul, intervalIntegral.integral_ofReal]; /-> ⊢ ↑(B.g k) = ↑(∫ (x : ℝ) in 0..π, ‖↑x * B.ψ k x + I * Dk B.ψ k x‖ ^ 2) -/ rfl
  have pc : conj (ph (π * k)) = (ph (π * k))⁻¹ := eq_inv_of_mul_eq_one_right (ph_mul_conj _)
  have pn : ph (π * k) ≠ 0 := Complex.exp_ne_zero _
  have pne : (π : ℂ) ≠ 0 := by simp [Real.pi_ne_zero]
  clear o0 o1 o2 c0 c1 c2 ha hb
  generalize Dk (Dk (Dx B.ψ)) k = z' at *
  --> z' : ℝ → ℂ
  --> C : Dx B.ψ k 0 = I * ↑(b k) ∧ Dk (Dx B.ψ) k 0 = I * ↑(b1 k) ∧ z' 0 = I * ↑(b2 k) ∧ … ∧ … ∧ z' π = …
  --> u2 : ∀ (x : ℝ), HasDerivAt (Dk (Dk B.ψ) k) (z' x) x;  v2 : ∀ (x : ℝ), HasDerivAt z' … x
  generalize Dk (Dk B.ψ) k = z at *
  --> z : ℝ → ℂ
  --> A : B.ψ k 0 = 1 * ↑(a k) ∧ Dk B.ψ k 0 = 1 * ↑(a1 k) ∧ z 0 = 1 * ↑(a2 k) ∧ B.ψ k π = ph (π * k) * (1 * ↑(a k)) ∧ … ∧ z π = …
  --> n2 : ∫ (x : ℝ) in 0..π, (starRingEnd ℂ) (z x) * B.ψ k x + … + (… + (starRingEnd ℂ) (B.ψ k x) * z x) = 0
  --> u2 : ∀ (x : ℝ), HasDerivAt z (z' x) x
  --> v2 : ∀ (x : ℝ), HasDerivAt z' (… + (-↑(E1 k) * Dk B.ψ k x + (↑(potential x) - ↑(B.En k)) * z x)) x
  generalize Dk (Dx B.ψ) k = y' at *
  --> y' : ℝ → ℂ;  u1 : ∀ (x : ℝ), HasDerivAt (Dk B.ψ k) (y' x) x
  --> v1 : ∀ (x : ℝ), HasDerivAt y' (-↑(E1 k) * B.ψ k x + (↑(potential x) - ↑(B.En k)) * Dk B.ψ k x) x
  --> C : Dx B.ψ k 0 = I * ↑(b k) ∧ y' 0 = I * ↑(b1 k) ∧ z' 0 = I * ↑(b2 k) ∧ … ∧ y' π = … ∧ …
  generalize Dk B.ψ k = y at *
  --> y : ℝ → ℂ
  --> n1 : ∫ (x : ℝ) in 0..π, (starRingEnd ℂ) (y x) * B.ψ k x + (starRingEnd ℂ) (B.ψ k x) * y x = 0
  --> hg : ↑(B.g k) = ∫ (x : ℝ) in 0..π, (starRingEnd ℂ) (↑x * B.ψ k x + I * y x) * (↑x * B.ψ k x + I * y x)
  --> A : B.ψ k 0 = 1 * ↑(a k) ∧ y 0 = 1 * ↑(a1 k) ∧ z 0 = 1 * ↑(a2 k) ∧ B.ψ k π = ph (π * k) * (1 * ↑(a k)) ∧ y π = … ∧ …
  --> n2 : ∫ (x : ℝ) in 0..π, (starRingEnd ℂ) (z x) * B.ψ k x + (starRingEnd ℂ) (y x) * y x + ((starRingEnd ℂ) (y x) * y x + (starRingEnd ℂ) (B.ψ k x) * z x) = 0
  --> v2 : ∀ (x : ℝ), HasDerivAt z' (-↑(E2 k) * B.ψ k x + -↑(E1 k) * y x + (-↑(E1 k) * y x + (↑(potential x) - ↑(B.En k)) * z x)) x
  --> u1 : ∀ (x : ℝ), HasDerivAt y (y' x) x
  --> v1 : ∀ (x : ℝ), HasDerivAt y' (-↑(E1 k) * B.ψ k x + (↑(potential x) - ↑(B.En k)) * y x) x
  generalize Dx B.ψ k = p' at *
  --> p' : ℝ → ℂ;  u0 : ∀ (x : ℝ), HasDerivAt (B.ψ k) (p' x) x
  --> v0 : ∀ (x : ℝ), HasDerivAt p' ((↑(potential x) - ↑(B.En k)) * B.ψ k x) x
  --> C : p' 0 = I * ↑(b k) ∧ y' 0 = I * ↑(b1 k) ∧ z' 0 = I * ↑(b2 k) ∧ p' π = ph (π * k) * (I * ↑(b k)) ∧ …
  generalize B.ψ k = p at *
  --> p : ℝ → ℂ;  n0 : ∫ (x : ℝ) in 0..π, (starRingEnd ℂ) (p x) * p x = 1
  --> n1 : ∫ (x : ℝ) in 0..π, (starRingEnd ℂ) (y x) * p x + (starRingEnd ℂ) (p x) * y x = 0
  --> hg : ↑(B.g k) = ∫ (x : ℝ) in 0..π, (starRingEnd ℂ) (↑x * p x + I * y x) * (↑x * p x + I * y x)
  --> A : p 0 = 1 * ↑(a k) ∧ y 0 = 1 * ↑(a1 k) ∧ z 0 = 1 * ↑(a2 k) ∧ p π = ph (π * k) * (1 * ↑(a k)) ∧ …
  --> n2 : ∫ (x : ℝ) in 0..π, (starRingEnd ℂ) (z x) * p x + (starRingEnd ℂ) (y x) * y x + ((starRingEnd ℂ) (y x) * y x + (starRingEnd ℂ) (p x) * z x) = 0
  --> v2 : ∀ (x : ℝ), HasDerivAt z' (-↑(E2 k) * p x + -↑(E1 k) * y x + …) x
  --> v1 : ∀ (x : ℝ), HasDerivAt y' (-↑(E1 k) * p x + (↑(potential x) - ↑(B.En k)) * y x) x
  --> u0 : ∀ (x : ℝ), HasDerivAt p (p' x) x
  --> v0 : ∀ (x : ℝ), HasDerivAt p' ((↑(potential x) - ↑(B.En k)) * p x) x
  generalize ph (π * k) = e at *
  --> e : ℂ;  pc : (starRingEnd ℂ) e = e⁻¹;  pn : e ≠ 0
  --> C : p' 0 = I * ↑(b k) ∧ y' 0 = I * ↑(b1 k) ∧ z' 0 = I * ↑(b2 k) ∧ p' π = e * (I * ↑(b k)) ∧ y' π = e * (I * (↑(b1 k) + I * ↑π * ↑(b k))) ∧ z' π = e * …
  --> A : p 0 = 1 * ↑(a k) ∧ y 0 = 1 * ↑(a1 k) ∧ z 0 = 1 * ↑(a2 k) ∧ p π = e * (1 * ↑(a k)) ∧ y π = e * (1 * (↑(a1 k) + I * ↑π * ↑(a k))) ∧ z π = e * …
  have := cont_of u0; have := cont_of u1; have := cont_of u2
  --> this✝¹ : Continuous p;  this✝ : Continuous y;  this : Continuous z
  have I3 := Complex.I_pow_three
  --> I3 : I ^ 3 = -I
  have I4 := Complex.I_pow_four
  --> I4 : I ^ 4 = 1
  have hE : (E1 k : ℂ) = 2 * π * a k * b k := by
    have := ftc (g := fun x => E1 k * (conj (p x) * p x)) (fun x => (((cj_deriv (v0 x)).fun_mul (u1 x)).fun_sub ((cj_deriv (u0 x)).fun_mul (v1 x))).congr_deriv
      (by simp; ring)) (by fun_prop) 0 π
    --> this : ∫ (x : ℝ) in 0..π, ↑(E1 k) * ((starRingEnd ℂ) (p x) * p x) = (starRingEnd ℂ) (p' π) * y π - (starRingEnd ℂ) (p π) * y' π - ((starRingEnd ℂ) (p' 0) * y 0 - (starRingEnd ℂ) (p 0) * y' 0)
    rw [intervalIntegral.integral_const_mul, n0, mul_one] at this
    --> this : ↑(E1 k) = (starRingEnd ℂ) (p' π) * y π - (starRingEnd ℂ) (p π) * y' π - ((starRingEnd ℂ) (p' 0) * y 0 - (starRingEnd ℂ) (p 0) * y' 0)
    rw [this]; simp [A, C, pc]; field_simp; ring_nf; /-> ⊢ -(I ^ 2 * ↑(b k) * ↑π * ↑(a k) * 2) = ↑(b k) * ↑π * ↑(a k) * 2 -/ simp
  have J : ∀ x, conj (p x) * p' x - conj (p' x) * p x = 2 * I * a k * b k := fun x =>
    (const_of_deriv (fun x => (((cj_deriv (u0 x)).fun_mul (v0 x)).fun_sub ((cj_deriv (v0 x)).fun_mul (u0 x))).congr_deriv
      (by simp; ring)) x 0).trans (by simp [A, C]; /-> x : ℝ  ⊢ ↑(a k) * (I * ↑(b k)) + I * ↑(b k) * ↑(a k) = 2 * I * ↑(a k) * ↑(b k) -/ ring)
  refine ⟨hE, B.g k - (∫ x in 0..π, conj (y x) * y x) + π ^ 2 / 3, ⟨fun x => π * (conj (p x) * p x),
    fun x => π * (conj (p' x) * p x + conj (p x) * p' x), fun x => π * (conj (p' x) * p' x),
    fun x => π * I / 2 * (conj (y x) * p x - conj (p x) * y x),
    fun x => π * I / 2 * ((conj (y' x) * p x + conj (y x) * p' x) - (conj (p' x) * y x + conj (p x) * y' x)),
    fun x => π * I / 2 * (conj (y' x) * p' x - conj (p' x) * y' x), - (π * I / 2) * E1 k * (2 * I * a k * b k), fun x => ⟨?_, ?_, ?_⟩, fun x => ⟨?_, ?_, ?_⟩, ?_, ?_, ?_⟩, ?_⟩
  --> x : ℝ
  --> ⊢ HasDerivAt (fun x => ↑π * ((starRingEnd ℂ) (p x) * p x)) ((fun x => ↑π * ((starRingEnd ℂ) (p' x) * p x + (starRingEnd ℂ) (p x) * p' x)) x) x
  · exact ((cj_deriv (u0 x)).fun_mul (u0 x)).const_mul _
  --> x : ℝ
  --> ⊢ HasDerivAt (fun x => ↑π * ((starRingEnd ℂ) (p' x) * p x + (starRingEnd ℂ) (p x) * p' x)) (2 * … x * (fun x => ↑π * ((starRingEnd ℂ) (p x) * p x)) x + 2 * (fun x => ↑π * ((starRingEnd ℂ) (p' x) * p' x)) x) x
  · exact ((((cj_deriv (v0 x)).fun_mul (u0 x)).fun_add ((cj_deriv (u0 x)).fun_mul (v0 x))).const_mul _).congr_deriv (by simp only [map_mul, map_sub, Complex.conj_ofReal]; /-> ⊢ ↑π * ((↑(potential x) - ↑(B.En k)) * (starRingEnd ℂ) (p x) * p x + (starRingEnd ℂ) (p' x) * p' x + ((starRingEnd ℂ) (p' x) * p' x + (starRingEnd ℂ) (p x) * ((↑(potential x) - ↑(B.En k)) * p x))) = 2 * (↑(potential x) - ↑(B.En k)) * (↑π * ((starRingEnd ℂ) (p x) * p x)) + 2 * (↑π * ((starRingEnd ℂ) (p' x) * p' x)) -/ ring)
  --> x : ℝ
  --> ⊢ HasDerivAt (fun x => ↑π * ((starRingEnd ℂ) (p' x) * p' x)) (… x * (fun x => ↑π * ((starRingEnd ℂ) (p' x) * p x + (starRingEnd ℂ) (p x) * p' x)) x + (fun x => 0) x) x
  · exact (((cj_deriv (v0 x)).fun_mul (v0 x)).const_mul _).congr_deriv (by simp only [map_mul, map_sub, Complex.conj_ofReal]; /-> ⊢ ↑π * ((↑(potential x) - ↑(B.En k)) * (starRingEnd ℂ) (p x) * p' x + (starRingEnd ℂ) (p' x) * ((↑(potential x) - ↑(B.En k)) * p x)) = (↑(potential x) - ↑(B.En k)) * (↑π * …) + 0 -/ ring)
  --> x : ℝ
  --> ⊢ HasDerivAt (fun x => ↑π * I / 2 * ((starRingEnd ℂ) (y x) * p x - (starRingEnd ℂ) (p x) * y x)) ((fun x => ↑π * I / 2 * ((starRingEnd ℂ) (y' x) * p x + (starRingEnd ℂ) (y x) * p' x - ((starRingEnd ℂ) (p' x) * y x + (starRingEnd ℂ) (p x) * y' x))) x) x
  · exact (((cj_deriv (u1 x)).fun_mul (u0 x)).fun_sub ((cj_deriv (u0 x)).fun_mul (u1 x))).const_mul _
  --> x : ℝ
  --> ⊢ HasDerivAt (fun x => ↑π * I / 2 * ((starRingEnd ℂ) (y' x) * p x + (starRingEnd ℂ) (y x) * p' x - ((starRingEnd ℂ) (p' x) * y x + (starRingEnd ℂ) (p x) * y' x))) (2 * … x * (fun x => ↑π * I / 2 * ((starRingEnd ℂ) (y x) * p x - (starRingEnd ℂ) (p x) * y x)) x + 2 * (fun x => ↑π * I / 2 * ((starRingEnd ℂ) (y' x) * p' x - (starRingEnd ℂ) (p' x) * y' x)) x) x
  · exact (((((cj_deriv (v1 x)).fun_mul (u0 x)).fun_add ((cj_deriv (u1 x)).fun_mul (v0 x))).fun_sub
      (((cj_deriv (v0 x)).fun_mul (u1 x)).fun_add ((cj_deriv (u0 x)).fun_mul (v1 x)))).const_mul _).congr_deriv
      (by simp only [map_mul, map_sub, map_add, map_neg, Complex.conj_ofReal]; ring)
  --> x : ℝ
  --> ⊢ HasDerivAt (fun x => ↑π * I / 2 * ((starRingEnd ℂ) (y' x) * p' x - (starRingEnd ℂ) (p' x) * y' x)) (… x * (fun x => ↑π * I / 2 * ((starRingEnd ℂ) (y' x) * p x + (starRingEnd ℂ) (y x) * p' x - ((starRingEnd ℂ) (p' x) * y x + (starRingEnd ℂ) (p x) * y' x))) x + (fun x => (fun x => 0) x + -(↑π * I / 2) * ↑(E1 k) * (2 * I * ↑(a k) * ↑(b k))) x) x
  · exact ((((cj_deriv (v1 x)).fun_mul (v0 x)).fun_sub ((cj_deriv (v0 x)).fun_mul (v1 x))).const_mul _).congr_deriv
      (by simp only [map_mul, map_sub, map_add, map_neg, Complex.conj_ofReal, ← J x]; ring)
  · simp only [A, C, pc, map_mul, map_add, map_one, Complex.conj_ofReal, Complex.conj_I]
    and_intros <;> field_simp <;> ring_nf <;> simp [I3, I4]
  --> ⊢ ∫ (x : ℝ) in 0..π, (fun x => ↑π * ((starRingEnd ℂ) (p x) * p x)) x = ↑π * 1
  · rw [intervalIntegral.integral_const_mul, n0]
  --> ⊢ ∫ (x : ℝ) in 0..π, (↑x ^ 2 + ↑π ^ 2 / 3) * (fun x => ↑π * ((starRingEnd ℂ) (p x) * p x)) x - 2 * ↑x * (fun x => ↑π * I / 2 * ((starRingEnd ℂ) (y x) * p x - (starRingEnd ℂ) (p x) * y x)) x = ↑π * ((↑(B.g k) - ∫ (x : ℝ) in 0..π, (starRingEnd ℂ) (y x) * y x) + ↑π ^ 2 / 3)
  · rw [int_lin (f := fun x => conj (x * p x + I * y x) * (x * p x + I * y x)) (g := fun x => -1 * (conj (y x) * y x) + π ^ 2 / 3 * (conj (p x) * p x))
      (by fun_prop) (by fun_prop) π π, ← hg, int_lin (f := fun x => conj (y x) * y x) (g := fun x => conj (p x) * p x) (by fun_prop) (by fun_prop) _ _ fun _ => rfl, n0]
    --> ⊢ ↑π * ↑(B.g k) + ↑π * ((-1 * …) + ↑π ^ 2 / 3 * 1) = ↑π * ((↑(B.g k) - ∫ (x : ℝ) in 0..π, (starRingEnd ℂ) (y x) * y x) + ↑π ^ 2 / 3)
    · ring
    --> ⊢ ∀ (x : ℝ), … = ↑π * ((starRingEnd ℂ) (↑x * p x + I * y x) * (↑x * p x + I * y x)) + ↑π * (-1 * ((starRingEnd ℂ) (y x) * y x) + ↑π ^ 2 / 3 * ((starRingEnd ℂ) (p x) * p x))
    · intro x; simp only [map_mul, map_add, Complex.conj_ofReal, Complex.conj_I]
      --> x : ℝ
      --> ⊢ (↑x ^ 2 + ↑π ^ 2 / 3) * (↑π * ((starRingEnd ℂ) (p x) * p x)) - 2 * ↑x * (↑π * I / 2 * …) = ↑π * ((↑x * (starRingEnd ℂ) (p x) + -I * (starRingEnd ℂ) (y x)) * (↑x * p x + I * y x)) + …
      linear_combination π * conj (y x) * y x * Complex.I_sq
  --> ⊢ 6 * ↑(a k) * ↑(b k) * (↑(B.g k) - ((↑(B.g k) - ∫ (x : ℝ) in 0..π, (starRingEnd ℂ) (y x) * y x) + ↑π ^ 2 / 3)) = …
  · have dw := fun x => ((cj_deriv (u1 x)).fun_mul (v2 x)).fun_sub ((cj_deriv (v1 x)).fun_mul (u2 x))
    --> dw : ∀ (x : ℝ), HasDerivAt (fun i => (starRingEnd ℂ) (y i) * z' i - (starRingEnd ℂ) (y' i) * z i) ((starRingEnd ℂ) (y' x) * z' x + (starRingEnd ℂ) (y x) * (-↑(E2 k) * p x + -↑(E1 k) * y x + (-↑(E1 k) * y x + (↑(potential x) - ↑(B.En k)) * z x)) - ((starRingEnd ℂ) (-↑(E1 k) * p x + (↑(potential x) - ↑(B.En k)) * y x) * z x + (starRingEnd ℂ) (y' x) * z' x)) x
    have h := ftc (g := fun x => (-6 * E1 k) * (conj (y x) * y x) + 1 * (- E2 k * (conj (y x) * p x + conj (p x) * y x) +
      E1 k * (conj (z x) * p x + conj (y x) * y x + (conj (y x) * y x + conj (p x) * z x))))
      (fun x => ((dw x).fun_add (cj_deriv (dw x))).congr_deriv
        (by simp only [map_mul, map_sub, map_add, map_neg, Complex.conj_ofReal, Complex.conj_conj]; ring)) (by fun_prop) 0 π
    rw [int_lin (by fun_prop) (by fun_prop) _ _ fun _ => rfl, int_lin (by fun_prop) (by fun_prop) (- E2 k) _ fun _ => rfl, n1, n2, hE] at h
    --> h : (-6 * (2 * ↑π * ↑(a k) * ↑(b k)) * ∫ (x : ℝ) in 0..π, (starRingEnd ℂ) (y x) * y x) + 1 * (-↑(E2 k) * 0 + 2 * ↑π * ↑(a k) * ↑(b k) * 0) = (starRingEnd ℂ) (y π) * z' π - (starRingEnd ℂ) (y' π) * z π + (starRingEnd ℂ) ((starRingEnd ℂ) (y π) * z' π - (starRingEnd ℂ) (y' π) * z π) - ((starRingEnd ℂ) (y 0) * z' 0 - (starRingEnd ℂ) (y' 0) * z 0 + (starRingEnd ℂ) ((starRingEnd ℂ) (y 0) * z' 0 - (starRingEnd ℂ) (y' 0) * z 0))
    have h2 := h.trans (c := (2 * π * (a k * b2 k + a2 k * b k - 4 * a1 k * b1 k) - 4 * π ^ 3 * a k * b k : ℂ)) (by
      --> ⊢ (starRingEnd ℂ) (y π) * z' π - (starRingEnd ℂ) (y' π) * z π + (starRingEnd ℂ) ((starRingEnd ℂ) (y π) * z' π - (starRingEnd ℂ) (y' π) * z π) - ((starRingEnd ℂ) (y 0) * z' 0 - (starRingEnd ℂ) (y' 0) * z 0 + (starRingEnd ℂ) ((starRingEnd ℂ) (y 0) * z' 0 - (starRingEnd ℂ) (y' 0) * z 0)) = 2 * ↑π * (↑(a k) * ↑(b2 k) + ↑(a2 k) * ↑(b k) - 4 * ↑(a1 k) * ↑(b1 k)) - 4 * ↑π ^ 3 * ↑(a k) * ↑(b k)
      simp only [A, C, pc, map_mul, map_add, map_sub, map_one, map_pow, map_inv₀, inv_inv, map_neg, map_ofNat, Complex.conj_ofReal, Complex.conj_I]
      field_simp; ring_nf; /-> ⊢ I ^ 2 * ↑(a1 k) * ↑π * ↑(b1 k) * 8 - I ^ 2 * ↑π * ↑(a k) * ↑(b2 k) * 2 - I ^ 2 * ↑π * ↑(b k) * ↑(a2 k) * 2 - I ^ 4 * ↑π ^ 3 * ↑(a k) * ↑(b k) * 4 = -(↑(a1 k) * ↑π * ↑(b1 k) * 8) + ↑π * ↑(a k) * ↑(b2 k) * 2 + ↑π * ↑(b k) * ↑(a2 k) * 2 - ↑π ^ 3 * ↑(a k) * ↑(b k) * 4 -/ simp [I3, I4])
    --> h2 : (-6 * (2 * ↑π * ↑(a k) * ↑(b k)) * ∫ (x : ℝ) in 0..π, (starRingEnd ℂ) (y x) * y x) + 1 * (-↑(E2 k) * 0 + 2 * ↑π * ↑(a k) * ↑(b k) * 0) = 2 * ↑π * (↑(a k) * ↑(b2 k) + ↑(a2 k) * ↑(b k) - 4 * ↑(a1 k) * ↑(b1 k)) - 4 * ↑π ^ 3 * ↑(a k) * ↑(b k)
    refine mul_left_cancel₀ pne ?_
    --> ⊢ ↑π * (6 * ↑(a k) * ↑(b k) * …) = ↑π * (… - ↑(a2 k) * ↑(b k))
    linear_combination - h2 / 2

/-- The bootstrap: if the quantum metric is a constant plus a total derivative, up to `ε`, then so is its mean. -/
theorem Fund.bootstrap (F : Fund potential) {top Y lo mid hi Ω ε : ℝ} (S : Super potential top Y) (ht : hi ≤ top) (hm : mid ∈ Icc lo hi)
    (h1 : (F.rho lo * F.kap lo).re < 0) (h2 : 0 < (F.rho mid * F.kap mid).re) (h3 : (F.rho hi * F.kap hi).re < 0)
    (H : ℂ → ℂ) (an : ∀ E ∈ Ioo lo hi, AnalyticAt ℂ H (E : ℝ))
    (cert : ∀ E ∈ Ioo lo hi, ∀ l, Trial (fun x => potential x - (E : ℝ)) (fun _ => 0) (fun _ => 0) 1 (F.rho E) (F.kap E) l →
      ‖(deriv F.rho E * deriv F.kap E - F.rho E * deriv (deriv F.kap) E - deriv (deriv F.rho) E * F.kap E) / 3 + l - Ω -
        ((deriv F.rho E * F.kap E + F.rho E * deriv F.kap E) * H E + 2 * F.rho E * F.kap E * deriv H E)‖ ≤ ε) :
    ∃ O, |O - Ω| ≤ ε ∧ ∀ b, Claim b ↔ b ≤ O := by
  obtain ⟨B, a, b, sa, sb, ha, hb, hk⟩ := F.band S ht hm
    (by obtain ⟨p, p0, e⟩ := F.sign_eq lo; by_contra h; /-> p : ℝ;  p0 : 0 ≤ p;  e : (F.rho ↑lo * F.kap ↑lo).re = p * (1 - F.d lo ^ 2);  h : ¬1 < F.d lo ^ 2  ⊢ False -/ nlinarith)
    (by obtain ⟨p, p0, e⟩ := F.sign_eq mid; by_contra h; /-> p : ℝ;  p0 : 0 ≤ p;  e : (F.rho ↑mid * F.kap ↑mid).re = p * (1 - F.d mid ^ 2);  h : ¬F.d mid ^ 2 ≤ 1  ⊢ False -/ nlinarith)
    (by obtain ⟨p, p0, e⟩ := F.sign_eq hi; by_contra h; /-> p : ℝ;  p0 : 0 ≤ p;  e : (F.rho ↑hi * F.kap ↑hi).re = p * (1 - F.d hi ^ 2);  h : ¬1 < F.d hi ^ 2  ⊢ False -/ nlinarith)
  --> B : Bloch;  a b : ℝ → ℝ;  sa : ContDiff ℝ ∞ a;  sb : ContDiff ℝ ∞ b;  ha : ∀ (k : ℝ), B.ψ k 0 = ↑(a k)
  --> hb : ∀ (k : ℝ), Dx B.ψ k 0 = I * ↑(b k)
  --> hk : ∀ (k : ℝ), B.En k ∈ Ioo lo hi ∧ F.N ↑(B.En k) ≠ 0 ∧ F.rho ↑(B.En k) = ↑π * (↑(a k) * ↑(a k)) ∧ F.kap ↑(B.En k) = ↑π * (↑(b k) * ↑(b k)) ∧ (b k = 0 → Real.sin (π * k) = 0)
  refine ⟨B.Om, ?_, B.claim_iff⟩
  --> ⊢ |B.Om - Ω| ≤ ε
  obtain ⟨a1, sa1, da⟩ := smD sa
  --> a1 : ℝ → ℝ;  sa1 : ContDiff ℝ ∞ a1;  da : ∀ (x : ℝ), HasDerivAt a (a1 x) x
  obtain ⟨a2, -, da1⟩ := smD sa1
  --> a2 : ℝ → ℝ;  da1 : ∀ (x : ℝ), HasDerivAt a1 (a2 x) x
  obtain ⟨b1, sb1, db⟩ := smD sb
  --> b1 : ℝ → ℝ;  sb1 : ContDiff ℝ ∞ b1;  db : ∀ (x : ℝ), HasDerivAt b (b1 x) x
  obtain ⟨b2, -, db1⟩ := smD sb1
  --> b2 : ℝ → ℝ;  db1 : ∀ (x : ℝ), HasDerivAt b1 (b2 x) x
  obtain ⟨E1, sE1, dE⟩ := smD B.smE
  --> E1 : ℝ → ℝ;  sE1 : ContDiff ℝ ∞ E1;  dE : ∀ (x : ℝ), HasDerivAt B.En (E1 x) x
  obtain ⟨E2, -, dE1⟩ := smD sE1
  --> E2 : ℝ → ℝ;  dE1 : ∀ (x : ℝ), HasDerivAt E1 (E2 x) x
  have fm := B.formula da da1 db db1 dE dE1 ha hb
  --> fm : ∀ (k : ℝ), ↑(E1 k) = 2 * ↑π * ↑(a k) * ↑(b k) ∧ ∃ l, Trial (fun x => ↑(potential x) - ↑(B.En k)) (fun x => 0) (fun x => 0) 1 (↑π * (↑(a k) * ↑(a k))) (↑π * (↑(b k) * ↑(b k))) l ∧ 6 * ↑(a k) * ↑(b k) * (↑(B.g k) - l) = 4 * ↑(a1 k) * ↑(b1 k) - ↑(a k) * ↑(b2 k) - ↑(a2 k) * ↑(b k)
  have pne : (π : ℂ) ≠ 0 := by simp [Real.pi_ne_zero]
  have a0 : ∀ k, (a k : ℂ) ≠ 0 := fun k => ha k ▸ B.ne k
  have ch : ∀ {f : ℂ → ℂ} {k}, AnalyticAt ℂ f (B.En k) → HasDerivAt (fun k => f (B.En k)) (deriv f (B.En k) * (2 * π * a k * b k)) k :=
    fun {f k} h => (fm k).1 ▸ h.differentiableAt.hasDerivAt.comp k (dE k).ofReal_comp
  have ar := fun k => F.an_rho (hk k).2.1
  --> ar : ∀ (k : ℝ), AnalyticAt ℂ F.rho ↑(B.En k)
  have ak := fun k => F.an_kap (hk k).2.1
  --> ak : ∀ (k : ℝ), AnalyticAt ℂ F.kap ↑(B.En k)
  have aH := fun k => an _ (hk k).1
  --> aH : ∀ (k : ℝ), AnalyticAt ℂ H ↑(B.En k)
  have ea : ∀ k, (a1 k : ℂ) = deriv F.rho (B.En k) * b k := fun k => by
    --> k : ℝ  ⊢ ↑(a1 k) = deriv F.rho ↑(B.En k) * ↑(b k)
    have := deq (ch (ar k)) (((da k).ofReal_comp.fun_mul (da k).ofReal_comp).const_mul (π : ℂ)) fun k => (hk k).2.2.1
    --> this : deriv F.rho ↑(B.En k) * (2 * ↑π * ↑(a k) * ↑(b k)) = ↑π * (↑(a1 k) * ↑(a k) + ↑(a k) * ↑(a1 k))
    refine mul_left_cancel₀ (mul_ne_zero pne (a0 k)) ?_
    --> ⊢ ↑π * ↑(a k) * ↑(a1 k) = ↑π * ↑(a k) * (deriv F.rho ↑(B.En k) * ↑(b k))
    linear_combination - this / 2
  have eb : ∀ k, b k ≠ 0 → (b1 k : ℂ) = deriv F.kap (B.En k) * a k := fun k h => by
    --> k : ℝ;  h : b k ≠ 0  ⊢ ↑(b1 k) = deriv F.kap ↑(B.En k) * ↑(a k)
    have := deq (ch (ak k)) (((db k).ofReal_comp.fun_mul (db k).ofReal_comp).const_mul (π : ℂ)) fun k => (hk k).2.2.2.1
    --> this : deriv F.kap ↑(B.En k) * (2 * ↑π * ↑(a k) * ↑(b k)) = ↑π * (↑(b1 k) * ↑(b k) + ↑(b k) * ↑(b1 k))
    refine mul_left_cancel₀ (mul_ne_zero pne (Complex.ofReal_ne_zero.2 h)) ?_
    --> ⊢ ↑π * ↑(b k) * ↑(b1 k) = ↑π * ↑(b k) * (deriv F.kap ↑(B.En k) * ↑(a k))
    linear_combination - this / 2
  obtain ⟨G, cG, iG, eG⟩ : ∃ G : ℝ → ℂ, Continuous G ∧ ∫ k in (0:ℝ)..2, G k = 0 ∧
      ∀ k, G k = π * ((a1 k * b k + a k * b1 k) * H (B.En k) + a k * b k * (deriv H (B.En k) * (2 * π * a k * b k))) := by
    have := sa.continuous; have := sb.continuous; have := sa1.continuous; have := sb1.continuous
    --> this✝² : Continuous a;  this✝¹ : Continuous b;  this✝ : Continuous a1;  this : Continuous b1
    have c : Continuous fun k => π * ((a1 k * b k + a k * b1 k) * H (B.En k) + a k * b k * (deriv H (B.En k) * (2 * π * a k * b k))) :=
      continuous_const.fun_mul ((Continuous.fun_mul (by fun_prop) (cont_of fun k => ch (aH k))).fun_add
        (Continuous.fun_mul (by fun_prop) ((cont_of fun k => ch (aH k).deriv).fun_mul (by fun_prop))))
    refine ⟨_, c, ?_, fun _ => rfl⟩
    --> ⊢ ∫ (k : ℝ) in 0..2, … = 0
    rw [ftc (fun k => (((da k).ofReal_comp.fun_mul (db k).ofReal_comp).fun_mul (ch (aH k))).const_mul (π : ℂ)) c]
    --> ⊢ ↑π * (↑(a 2) * ↑(b 2) * H ↑(B.En 2)) - ↑π * (↑(a 0) * ↑(b 0) * H ↑(B.En 0)) = 0
    have z0 : b 0 = 0 := by
      have := deq (cj_deriv (B.qp.sm.hx 0 0)) (B.qp.sm.hx 0 0) (fun x => by simp [B.cj])
      --> this : (starRingEnd ℂ) (Dx B.ψ 0 0) = Dx B.ψ 0 0
      have := congrArg Complex.im this
      --> this : ((starRingEnd ℂ) (Dx B.ψ 0 0)).im = (Dx B.ψ 0 0).im
      simp [hb] at this; /-> this : -b 0 = b 0 -/ linarith
    have z2 : b 2 = 0 := by simpa [hb, z0] using B.qp.dx.per 0 0
    simp [z0, z2]
  have cg := B.g_cont
  --> cg : Continuous B.g
  have := intervalIntegral.norm_integral_le_of_norm_le_const_ae (a := 0) (b := 2) (C := ε) (f := fun k => (B.g k : ℂ) - Ω - G k) (by
    --> ⊢ ∀ᵐ (x : ℝ), x ∈ uIoc 0 2 → ‖↑(B.g x) - ↑Ω - G x‖ ≤ ε
    filter_upwards [(countable_range (Int.cast : ℤ → ℝ)).ae_notMem volume] with k hn _
    --> k : ℝ;  hn : k ∉ range Int.cast;  a✝ : k ∈ uIoc 0 2  ⊢ ‖↑(B.g k) - ↑Ω - G k‖ ≤ ε
    have b0 : b k ≠ 0 := fun h => by
      --> h : b k = 0  ⊢ False
      obtain ⟨n, e⟩ := Real.sin_eq_zero_iff.1 ((hk k).2.2.2.2 h)
      --> n : ℤ;  e : ↑n * π = π * k
      exact hn ⟨n, mul_right_cancel₀ Real.pi_ne_zero (by linarith)⟩
    obtain ⟨l, tr, e⟩ := (fm k).2
    --> l : ℂ
    --> tr : Trial (fun x => ↑(potential x) - ↑(B.En k)) (fun x => 0) (fun x => 0) 1 (↑π * (↑(a k) * ↑(a k))) (↑π * (↑(b k) * ↑(b k))) l
    --> e : 6 * ↑(a k) * ↑(b k) * (↑(B.g k) - l) = 4 * ↑(a1 k) * ↑(b1 k) - ↑(a k) * ↑(b2 k) - ↑(a2 k) * ↑(b k)
    refine nle (cert _ (hk k).1 l (by rwa [(hk k).2.2.1, (hk k).2.2.2.1])) ?_ le_rfl
    --> ⊢ ↑(B.g k) - ↑Ω - G k = (deriv F.rho ↑(B.En k) * deriv F.kap ↑(B.En k) - F.rho ↑(B.En k) * deriv (deriv F.kap) ↑(B.En k) - deriv (deriv F.rho) ↑(B.En k) * F.kap ↑(B.En k)) / 3 + l - ↑Ω - ((deriv F.rho ↑(B.En k) * F.kap ↑(B.En k) + F.rho ↑(B.En k) * deriv F.kap ↑(B.En k)) * H ↑(B.En k) + 2 * F.rho ↑(B.En k) * F.kap ↑(B.En k) * deriv H ↑(B.En k))
    have ea2 := deq (da1 k).ofReal_comp ((ch (ar k).deriv).fun_mul (db k).ofReal_comp) ea
    --> ea2 : ↑(a2 k) = deriv (deriv F.rho) ↑(B.En k) * (2 * ↑π * ↑(a k) * ↑(b k)) * ↑(b k) + deriv F.rho ↑(B.En k) * ↑(b1 k)
    have eb2 := (db1 k).ofReal_comp.unique (((ch (ak k).deriv).fun_mul (da k).ofReal_comp).congr_of_eventuallyEq
      ((sb.continuous.continuousAt.eventually_ne b0).mono eb))
    --> eb2 : ↑(b2 k) = deriv (deriv F.kap) ↑(B.En k) * (2 * ↑π * ↑(a k) * ↑(b k)) * ↑(a k) + deriv F.kap ↑(B.En k) * ↑(a1 k)
    rw [ea2, eb2, ea, eb k b0] at e
    --> e : … = 4 * (deriv F.rho ↑(B.En k) * ↑(b k)) * (deriv F.kap ↑(B.En k) * ↑(a k)) - ↑(a k) * (deriv (deriv F.kap) ↑(B.En k) * (2 * ↑π * ↑(a k) * ↑(b k)) * ↑(a k) + deriv F.kap ↑(B.En k) * (deriv F.rho ↑(B.En k) * ↑(b k))) - (deriv (deriv F.rho) ↑(B.En k) * (2 * ↑π * ↑(a k) * ↑(b k)) * ↑(b k) + deriv F.rho ↑(B.En k) * (deriv F.kap ↑(B.En k) * ↑(a k))) * ↑(b k)
    rw [eG, ea, eb k b0, (hk k).2.2.1, (hk k).2.2.2.1]
    refine mul_left_cancel₀ (mul_ne_zero (a0 k) (Complex.ofReal_ne_zero.2 b0)) ?_
    linear_combination e / 6)
  --> this : ‖∫ (x : ℝ) in 0..2, ↑(B.g x) - ↑Ω - G x‖ ≤ ε * |2 - 0|
  rw [intervalIntegral.integral_sub (Continuous.intervalIntegrable (by fun_prop) _ _) (cG.intervalIntegrable _ _), iG, sub_zero] at this
  --> this : ‖∫ (x : ℝ) in 0..2, ↑(B.g x) - ↑Ω‖ ≤ ε * |2 - 0|
  simp only [← Complex.ofReal_sub, intervalIntegral.integral_ofReal, Complex.norm_real] at this
  --> this : ‖∫ (x : ℝ) in 0..2, B.g x - Ω‖ ≤ ε * |2 - 0|
  rw [intervalIntegral.integral_sub (cg.intervalIntegrable _ _) intervalIntegrable_const] at this
  --> this : ‖(∫ (x : ℝ) in 0..2, B.g x) - ∫ (x : ℝ) in 0..2, Ω‖ ≤ ε * |2 - 0|
  simp [abs_le] at this
  --> this : 2 * Ω ≤ (∫ (x : ℝ) in 0..2, B.g x) + ε * 2 ∧ ∫ (x : ℝ) in 0..2, B.g x ≤ ε * 2 + 2 * Ω
  rw [Bloch.Om, abs_le]; /-> ⊢ -ε ≤ (∫ (k : ℝ) in 0..2, B.g k) / 2 - Ω ∧ (∫ (k : ℝ) in 0..2, B.g k) / 2 - Ω ≤ ε -/ constructor <;> linarith [this.1, this.2]

end Wan
end

noncomputable section
set_option maxHeartbeats 2000000
namespace Wan
open MeasureTheory Set Filter Topology Function
open scoped Real

/-! ## Trigonometric trial functions, built one Fourier mode at a time -/

def Cs (m x : ℝ) : ℂ := Real.cos (2 * m * x)
def Sn (m x : ℝ) : ℂ := Real.sin (2 * m * x)
lemma Cs_add (a b x) : Cs (a + b) x = Cs a x * Cs b x - Sn a x * Sn b x := by simp [Cs, Sn, mul_add, add_mul, Complex.cos_add]
lemma Sn_add (a b x) : Sn (a + b) x = Sn a x * Cs b x + Cs a x * Sn b x := by simp [Cs, Sn, mul_add, add_mul, Complex.sin_add]
lemma Cs_sub (a b x) : Cs (a - b) x = Cs a x * Cs b x + Sn a x * Sn b x := by simp [Cs, Sn, mul_sub, sub_mul, Complex.cos_sub]
lemma Sn_sub (a b x) : Sn (a - b) x = Sn a x * Cs b x - Cs a x * Sn b x := by simp [Cs, Sn, mul_sub, sub_mul, Complex.sin_sub]
lemma nC (m x) : ‖Cs m x‖ ≤ 1 := by rw [Cs, Complex.norm_real]; /-> ⊢ ‖Real.cos (2 * m * x)‖ ≤ 1 -/ exact Real.abs_cos_le_one _
lemma nS (m x) : ‖Sn m x‖ ≤ 1 := by rw [Sn, Complex.norm_real]; /-> ⊢ ‖Real.sin (2 * m * x)‖ ≤ 1 -/ exact Real.abs_sin_le_one _
lemma dC (m x) : HasDerivAt (Cs m) (-2 * m * Sn m x) x :=
  ((hasDerivAt_id' x).const_mul (2 * m)).cos.ofReal_comp.congr_deriv (by simp [Sn]; /-> ⊢ Complex.sin (2 * ↑m * ↑x) * (2 * ↑m) = 2 * ↑m * Complex.sin (2 * ↑m * ↑x) -/ ring)
lemma dS (m x) : HasDerivAt (Sn m) (2 * m * Cs m x) x :=
  ((hasDerivAt_id' x).const_mul (2 * m)).sin.ofReal_comp.congr_deriv (by simp [Cs]; /-> ⊢ Complex.cos (2 * ↑m * ↑x) * (2 * ↑m) = 2 * ↑m * Complex.cos (2 * ↑m * ↑x) -/ ring)
lemma dX (x : ℝ) : HasDerivAt (fun x : ℝ => (x : ℂ)) 1 x := (hasDerivAt_id' x).ofReal_comp
@[simp] lemma Cs0 (m) : Cs m 0 = 1 := by simp [Cs]
@[simp] lemma Sn0 (m) : Sn m 0 = 0 := by simp [Sn]
@[simp] lemma Cs00 (x) : Cs 0 x = 1 := by simp [Cs]
@[simp] lemma Sn00 (x) : Sn 0 x = 0 := by simp [Sn]
@[simp] lemma Cs_neg (m x) : Cs (-m) x = Cs m x := by simp [Cs]
lemma Cspi (m : ℕ) : Cs m π = 1 := by rw [Cs, show 2 * m * π = m * (2 * π) by ring, Real.cos_nat_mul_two_pi]; simp
lemma Snpi (m : ℕ) : Sn m π = 0 := by rw [Sn, show 2 * m * π = (2 * m : ℕ) * π by simp, Real.sin_nat_mul_pi]; /-> ⊢ ↑0 = 0 -/ simp

/-- The Fourier coefficients of `V - E`. The switch `kw` is 0 when `v2 = 0`, and otherwise 1. -/
structure Par where
  (w v1 v2 kw : ℂ)

namespace Par
variable (P : Par)
def W (x : ℝ) : ℂ := P.w + 2 * P.v1 * Cs 1 x + 2 * P.v2 * Cs 2 x
lemma W0 : P.W 0 = P.w + 2 * P.v1 + 2 * P.v2 := by simp [W]
lemma Wpi : P.W π = P.W 0 := by
  have a := Cspi 1; have b := Cspi 2
  --> a : Cs ↑1 π = 1;  b : Cs ↑2 π = 1
  push_cast at a b; /-> b : Cs 2 π = 1;  a : Cs 1 π = 1 -/ simp [W, a, b]

lemma tri {f f1 f2 f3 r : ℝ → ℂ} (d1 : ∀ x, HasDerivAt f (f1 x) x) (d2 : ∀ x, HasDerivAt f1 (f2 x) x) (d3 : ∀ x, HasDerivAt f2 (f3 x) x)
    (e : ∀ x, r x = f3 x / 2 + (4 * P.v1 * Sn 1 x + 8 * P.v2 * Sn 2 x) * f x - 2 * P.W x * f1 x) :
    Tri P.W f f1 (fun x => f2 x / 2 - P.W x * f x) r := fun x => by
  --> ⊢ HasDerivAt f (f1 x) x ∧ HasDerivAt f1 (2 * P.W x * f x + 2 * (fun x => f2 x / 2 - P.W x * f x) x) x ∧ HasDerivAt (fun x => f2 x / 2 - P.W x * f x) (P.W x * f1 x + r x) x
  have dW : HasDerivAt P.W _ x := (((dC 1 x).const_mul _).const_add _).fun_add ((dC 2 x).const_mul _)
  --> dW : HasDerivAt P.W (2 * P.v1 * (-2 * ↑1 * Sn 1 x) + 2 * P.v2 * (-2 * ↑2 * Sn 2 x)) x
  exact ⟨d1 x, (d2 x).congr_deriv (by ring), (((d3 x).div_const 2).fun_sub (dW.fun_mul (d1 x))).congr_deriv (by rw [e]; push_cast; /-> ⊢ f3 x / 2 - ((2 * P.v1 * (-2 * 1 * Sn 1 x) + 2 * P.v2 * (-2 * 2 * Sn 2 x)) * f x + P.W x * f1 x) = P.W x * f1 x + (f3 x / 2 + (4 * P.v1 * Sn 1 x + 8 * P.v2 * Sn 2 x) * f x - 2 * P.W x * f1 x) -/ ring)⟩

def row (m : ℝ) (f : ℝ → ℝ → ℂ) (x : ℝ) : ℂ := P.v2 * (m + 1) * f (m + 2) x + P.v1 * (m + 1 / 2) * f (m + 1) x +
  (m ^ 3 + m * P.w) * f m x + P.v1 * (m - 1 / 2) * f (m - 1) x + P.v2 * (m - 1) * f (m - 2) x
def row' (m : ℝ) (x : ℝ) : ℂ := P.v2 * Cs (m + 2) x + P.v1 * Cs (m + 1) x + (3 * m ^ 2 + P.w) * Cs m x + P.v1 * Cs (m - 1) x + P.v2 * Cs (m - 2) x

lemma gen (m : ℕ) (hm : m ≠ 0) (u v : ℂ) : Trial P.W (fun x => 4 * u * P.row m Sn x)
    (fun x => 4 * u * x * P.row m Sn x - 2 * u * P.row' m x - 2 * v * P.row m Cs x) 0 u (u * (-2 * m ^ 2 - P.W 0)) (v / (2 * m) - u / (2 * m ^ 2)) := by
  have d : ∀ (a b c d : ℂ) (x : ℝ), HasDerivAt (fun x : ℝ => (a + b * x) * Cs m x + (c + d * x) * Sn m x)
      (((b + 2 * m * c) + (2 * m * d) * x) * Cs m x + ((d - 2 * m * a) + (-2 * m * b) * x) * Sn m x) x := fun a b c d x =>
    (((((dX x).const_mul b).const_add a).fun_mul (dC m x)).fun_add ((((dX x).const_mul d).const_add c).fun_mul (dS m x))).congr_deriv (by push_cast; /-> a b c d : ℂ;  x : ℝ  ⊢ b * 1 * Cs (↑m) x + (a + b * ↑x) * (-2 * ↑m * Sn (↑m) x) + (d * 1 * Sn (↑m) x + (c + d * ↑x) * (2 * ↑m * Cs (↑m) x)) = (b + 2 * ↑m * c + 2 * ↑m * d * ↑x) * Cs (↑m) x + (d - 2 * ↑m * a + -2 * ↑m * b * ↑x) * Sn (↑m) x -/ ring)
  have m0 : (m : ℂ) ≠ 0 := by simpa
  have := cont_of (dC m); have := cont_of (dS m)
  --> this✝ : Continuous (Cs ↑m);  this : Continuous (Sn ↑m)
  refine ⟨_, _, _, _, _, _, 0, P.tri (d u 0 0 0) (d _ _ _ _) (d _ _ _ _) fun x => ?_, P.tri (d 0 u (v / 2) 0) (d _ _ _ _) (d _ _ _ _) fun x => ?_, ?_, ?_, ?_⟩
  --> x : ℝ  ⊢ (long)
  · simp only [row, W, Sn_add, Sn_sub]; push_cast; ring
  --> x : ℝ  ⊢ (long)
  · simp only [row, row', W, Sn_add, Sn_sub, Cs_add, Cs_sub]; push_cast; ring
  · simp only [Cs0, Sn0, Cspi, Snpi, Wpi]; push_cast; and_intros <;> ring
  --> ⊢ ∫ (x : ℝ) in 0..π, (u + 0 * ↑x) * Cs (↑m) x + (0 + 0 * ↑x) * Sn (↑m) x = ↑π * 0
  · rw [ftc (fun x => ((dS m x).const_mul (u / (2 * m))).congr_deriv (by push_cast; field_simp; ring)) (by fun_prop)]
    --> ⊢ u / (2 * ↑m) * Sn ↑m π - u / (2 * ↑m) * Sn (↑m) 0 = ↑π * 0
    simp [Snpi]
  --> ⊢ ∫ (x : ℝ) in 0..π, (↑x ^ 2 + ↑π ^ 2 / 3) * ((u + 0 * ↑x) * Cs (↑m) x + (0 + 0 * ↑x) * Sn (↑m) x) - 2 * ↑x * ((0 + u * ↑x) * Cs (↑m) x + (v / 2 + 0 * ↑x) * Sn (↑m) x) = ↑π * (v / (2 * ↑m) - u / (2 * ↑m ^ 2))
  · rw [ftc (fun x => ((((((dX x).fun_mul (dX x)).const_mul (-u / (2 * m))).const_add (u * π ^ 2 / (6 * m) + u / (4 * m ^ 3) - v / (4 * m ^ 2))).fun_mul (dS m x)).fun_add
      (((dX x).fun_mul (dC m x)).const_mul (v / (2 * m) - u / (2 * m ^ 2)))).congr_deriv (by push_cast; field_simp; ring)) (by fun_prop)]
    --> ⊢ (u * ↑π ^ 2 / (6 * ↑m) + u / (4 * ↑m ^ 3) - v / (4 * ↑m ^ 2) + -u / (2 * ↑m) * (↑π * ↑π)) * Sn ↑m π + (v / (2 * ↑m) - u / (2 * ↑m ^ 2)) * (↑π * Cs ↑m π) - ((u * ↑π ^ 2 / (6 * ↑m) + u / (4 * ↑m ^ 3) - v / (4 * ↑m ^ 2) + -u / (2 * ↑m) * (↑0 * ↑0)) * Sn (↑m) 0 + (v / (2 * ↑m) - u / (2 * ↑m ^ 2)) * (↑0 * Cs (↑m) 0)) = …
    simp [Snpi, Cspi, mul_comm]

lemma gen0 : Trial P.W (fun x => 4 * P.v1 * Sn 1 x + 8 * P.v2 * Sn 2 x)
    (fun x => x * (4 * P.v1 * Sn 1 x + 8 * P.v2 * Sn 2 x) - 4 * P.v1 * Cs 1 x - 4 * P.v2 * Cs 2 x) 1 1 (- P.W 0) 0 := by
  have c := fun (a : ℂ) (x : ℝ) => hasDerivAt_const x a
  --> c : ∀ (a : ℂ) (x : ℝ), HasDerivAt (fun x => a) 0 x
  refine ⟨_, _, _, _, _, _, -2 * P.w, P.tri (c 1) (c 0) (c 0) fun x => by ring, P.tri dX (c 1) (c 0) fun x => by simp only [W]; ring, ?_, by simp, ?_⟩
  --> ⊢ 1 = 1 ∧ 1 = 1 ∧ 0 = 0 ∧ 0 = 0 ∧ 0 / 2 - P.W 0 * 1 = -P.W 0 ∧ 0 / 2 - P.W π * 1 = -P.W 0 ∧ ↑0 = 0 ∧ ↑π = ↑π * 1 ∧ 1 = 1 ∧ 0 / 2 - P.W 0 * ↑0 = 0 ∧ 0 / 2 - P.W π * ↑π = ↑π * -P.W 0
  · simp [Wpi, mul_comm]
  --> ⊢ ∫ (x : ℝ) in 0..π, (↑x ^ 2 + ↑π ^ 2 / 3) * 1 - 2 * ↑x * ↑x = ↑π * 0
  · rw [ftc (fun x => ((((dX x).fun_mul (dX x)).const_sub ((π : ℂ) * π)).fun_mul ((dX x).div_const 3)).congr_deriv (by ring)) (by fun_prop)]
    --> ⊢ (↑π * ↑π - ↑π * ↑π) * (↑π / 3) - (↑π * ↑π - ↑0 * ↑0) * (↑0 / 3) = ↑π * 0
    simp

/-- Within `ε` of the data of a trial function. -/
def Small (ε : ℝ) (r q : ℝ → ℂ) (D A K T : ℂ) : Prop := ∃ r' q' A' K' T', Trial P.W r' q' D A' K' T' ∧
  (∀ x ∈ Icc 0 π, ‖r' x - r x‖ ≤ ε) ∧ (∀ x ∈ Icc 0 π, ‖q' x - q x‖ ≤ ε) ∧ ‖A' - A‖ ≤ ε ∧ ‖K' - K‖ ≤ ε ∧ ‖T' - T‖ ≤ ε

def rs (m : ℕ) (s : ℕ → ℂ) (f : ℝ → ℝ → ℂ) (x : ℝ) : ℂ :=
  P.kw * s 0 * f (m + 1) x + s 1 * f m x + s 2 * f (m - 1) x + (if m = 1 then 0 else P.kw) * s 3 * f (m - 2) x
def qs (m : ℕ) (s : ℕ → ℂ) (x : ℝ) : ℂ :=
  P.kw * s 4 * Cs (m + 1) x + s 5 * Cs m x + s 6 * Cs (m - 1) x + P.kw * s 7 * Cs (m - 2) x
def g0 (x : ℝ) : ℂ := 4 * P.v2 * Cs 2 x + 2 * P.v1 * Cs 1 x

/-- The twelve numbers `s` describe trial functions made of the modes from `m` up, whose residual lies in the modes near `m`. -/
def Good (m : ℕ) (ε : ℝ) (s : ℕ → ℂ) : Prop :=
  if m = 0 then
    P.Small ε (fun x => 4 * P.kw * s 7 * Sn 1 x) (fun x => x * (4 * P.kw * s 7 * Sn 1 x) + s 4 * P.g0 x - 2 * P.kw * s 5 * Cs 1 x) (s 0) (s 1) (s 2) (s 6) ∧
    P.Small ε (fun _ => 0) (fun x => s 0 * P.g0 x - 2 * P.kw * s 7 * Cs 1 x) 0 0 0 (s 3)
  else
    P.Small ε (fun x => 4 * P.rs m s Sn x) (fun x => x * (4 * P.rs m s Sn x) - 2 * P.qs m s x) 0 (s 8) (s 9 - P.W 0 * s 8) (s 11 / (2 * m) - s 10 / (2 * m ^ 2)) ∧
    P.Small ε (fun _ => 0) (fun x => - (2 * P.rs m s Cs x)) 0 0 0 (s 10 / (2 * m))

def OK : Prop := ‖P.w‖ ≤ 100 ∧ ‖P.v1‖ ≤ 100 ∧ ‖P.v2‖ ≤ 100 ∧ ‖P.kw‖ ≤ 1

variable {P} {ε η δ : ℝ} {r q r1 q1 r2 q2 : ℝ → ℂ} {D A K T D1 A1 K1 T1 D2 A2 K2 T2 : ℂ}

lemma small (h : Trial P.W r q D A K T) : P.Small 0 r q D A K T := ⟨_, _, _, _, _, h, by simp⟩
lemma Small.nn (h : P.Small ε r q D A K T) : 0 ≤ ε := by
  obtain ⟨_, _, _, _, _, _, _, _, h, _⟩ := h; /-> left✝² : Trial P.W w✝⁴ w✝³ D w✝² w✝¹ w✝;  left✝¹ : ∀ x ∈ Icc 0 π, ‖w✝⁴ x - r x‖ ≤ ε;  left✝ : ∀ x ∈ Icc 0 π, ‖w✝³ x - q x‖ ≤ ε;  h : ‖w✝² - A‖ ≤ ε;  right✝ : ‖w✝¹ - K‖ ≤ ε ∧ ‖w✝ - T‖ ≤ ε -/ exact (norm_nonneg _).trans h

lemma Small.lin (h : P.Small ε r1 q1 D1 A1 K1 T1) (k : P.Small η r2 q2 D2 A2 K2 T2) (a b : ℂ) :
    P.Small (‖a‖ * ε + ‖b‖ * η) (fun x => a * r1 x + b * r2 x) (fun x => a * q1 x + b * q2 x) (a * D1 + b * D2) (a * A1 + b * A2) (a * K1 + b * K2) (a * T1 + b * T2) := by
  obtain ⟨_, _, _, _, _, h, h1, h2, h3, h4, h5⟩ := h
  --> h : Trial P.W w✝⁴ w✝³ D1 w✝² w✝¹ w✝;  h1 : ∀ x ∈ Icc 0 π, ‖w✝⁴ x - r1 x‖ ≤ ε
  --> h2 : ∀ x ∈ Icc 0 π, ‖w✝³ x - q1 x‖ ≤ ε;  h3 : ‖w✝² - A1‖ ≤ ε;  h4 : ‖w✝¹ - K1‖ ≤ ε
  --> h5 : ‖w✝ - T1‖ ≤ ε
  obtain ⟨_, _, _, _, _, k, k1, k2, k3, k4, k5⟩ := k
  --> h : Trial P.W w✝⁹ w✝⁸ D1 w✝⁷ w✝⁶ w✝⁵;  h1 : ∀ x ∈ Icc 0 π, ‖w✝⁹ x - r1 x‖ ≤ ε
  --> h2 : ∀ x ∈ Icc 0 π, ‖w✝⁸ x - q1 x‖ ≤ ε;  h3 : ‖w✝⁷ - A1‖ ≤ ε;  h4 : ‖w✝⁶ - K1‖ ≤ ε
  --> h5 : ‖w✝⁵ - T1‖ ≤ ε;  k : Trial P.W w✝⁴ w✝³ D2 w✝² w✝¹ w✝;  k1 : ∀ x ∈ Icc 0 π, ‖w✝⁴ x - r2 x‖ ≤ η
  --> k2 : ∀ x ∈ Icc 0 π, ‖w✝³ x - q2 x‖ ≤ η;  k3 : ‖w✝² - A2‖ ≤ η;  k4 : ‖w✝¹ - K2‖ ≤ η
  --> k5 : ‖w✝ - T2‖ ≤ η
  have e : ∀ {x y z w : ℂ}, ‖x - y‖ ≤ ε → ‖z - w‖ ≤ η → ‖a * x + b * z - (a * y + b * w)‖ ≤ ‖a‖ * ε + ‖b‖ * η := fun p q =>
    nle (le_refl ‖a‖ *ₙ p +ₙ le_refl ‖b‖ *ₙ q) (by ring) le_rfl
  exact ⟨_, _, _, _, _, h.lin k a b, fun x hx => e (h1 x hx) (k1 x hx), fun x hx => e (h2 x hx) (k2 x hx), e h3 k3, e h4 k4, e h5 k5⟩

lemma Small.near (h : P.Small ε r1 q1 D1 A1 K1 T1) (c : ℂ) (l : ε + η ≤ δ) (k1 : ∀ x ∈ Icc 0 π, ‖r1 x - r x‖ ≤ η) (k2 : ∀ x ∈ Icc 0 π, ‖q1 x + c - q x‖ ≤ η)
    (k0 : D1 = D) (k3 : ‖A1 - A‖ ≤ η) (k4 : ‖K1 - K‖ ≤ η) (k5 : ‖T1 - T‖ ≤ η) : P.Small δ r q D A K T := by
  subst k0
  --> ⊢ P.Small δ r q D1 A K T
  obtain ⟨r', q', A', K', T', ⟨_, _, _, _, _, _, d, t1, t2, t3⟩, h1, h2, h3, h4, h5⟩ := h
  --> r' q' : ℝ → ℂ;  A' K' T' d : ℂ;  t1 : Tri P.W w✝⁵ w✝⁴ w✝³ r'
  --> t2 : Tri P.W w✝² w✝¹ w✝ fun x => q' x + d
  --> t3 : (w✝⁵ 0 = A' ∧ w✝⁵ π = A' ∧ w✝⁴ 0 = 0 ∧ w✝⁴ π = 0 ∧ w✝³ 0 = K' ∧ w✝³ π = K' ∧ w✝² 0 = 0 ∧ w✝² π = ↑π * A' ∧ w✝¹ π = w✝¹ 0 ∧ w✝ 0 = 0 ∧ w✝ π = ↑π * K') ∧ ∫ (x : ℝ) in 0..π, w✝⁵ x = ↑π * D1 ∧ ∫ (x : ℝ) in 0..π, (↑x ^ 2 + ↑π ^ 2 / 3) * w✝⁵ x - 2 * ↑x * w✝² x = ↑π * T'
  --> h1 : ∀ x ∈ Icc 0 π, ‖r' x - r1 x‖ ≤ ε;  h2 : ∀ x ∈ Icc 0 π, ‖q' x - q1 x‖ ≤ ε;  h3 : ‖A' - A1‖ ≤ ε
  --> h4 : ‖K' - K1‖ ≤ ε;  h5 : ‖T' - T1‖ ≤ ε
  exact ⟨r', fun x => q' x + c, A', K', T', ⟨_, _, _, _, _, _, d - c, t1, by simpa using t2, t3⟩, fun x hx => nle (h1 x hx +ₙ k1 x hx) (by ring) l,
    fun x hx => nle (h2 x hx +ₙ k2 x hx) (by ring) l, nle (h3 +ₙ k3) (by ring) l, nle (h4 +ₙ k4) (by ring) l, nle (h5 +ₙ k5) (by ring) l⟩

lemma Small.congr (h : P.Small ε r1 q1 D1 A1 K1 T1) (c : ℂ) (l : ε ≤ δ)
    (e : ∀ x, r1 x = r x ∧ q1 x + c = q x ∧ D1 = D ∧ A1 = A ∧ K1 = K ∧ T1 = T) : P.Small δ r q D A K T :=
  h.near (η := 0) c (by simpa) (fun x _ => by simp [e x]) (fun x _ => by simp [e x]) (by simp [e 0]) (by simp [e 0]) (by simp [e 0]) (by simp [e 0])

lemma Good.nn {m s} (h : P.Good m ε s) : 0 ≤ ε := by unfold Good at h; split_ifs at h <;> exact h.1.nn

lemma good_zero (m : ℕ) : P.Good m 0 fun _ => 0 := by
  have := (small P.gen0).lin (small P.gen0) 0 0
  --> this : P.Small (‖0‖ * 0 + ‖0‖ * 0) (fun x => 0 * (4 * P.v1 * Sn 1 x + 8 * P.v2 * Sn 2 x) + 0 * (4 * P.v1 * Sn 1 x + 8 * P.v2 * Sn 2 x)) (fun x => 0 * (↑x * (4 * P.v1 * Sn 1 x + 8 * P.v2 * Sn 2 x) - 4 * P.v1 * Cs 1 x - 4 * P.v2 * Cs 2 x) + 0 * (↑x * (4 * P.v1 * Sn 1 x + 8 * P.v2 * Sn 2 x) - 4 * P.v1 * Cs 1 x - 4 * P.v2 * Cs 2 x)) (0 * 1 + 0 * 1) (0 * 1 + 0 * 1) (0 * -P.W 0 + 0 * -P.W 0) (0 * 0 + 0 * 0)
  simp at this
  --> this : P.Small 0 (fun x => 0) (fun x => 0) 0 0 0 0
  simp [Good, rs, qs, this]

lemma Good.round (ok : P.OK) {m s s'} (h : P.Good m ε s) (e : ∀ c < 12, ‖s c - s' c‖ ≤ η) : P.Good m (ε + 10000 * η) s' := by
  obtain ⟨w, v1, v2, kw⟩ := ok
  --> w : ‖P.w‖ ≤ 100;  v1 : ‖P.v1‖ ≤ 100;  v2 : ‖P.v2‖ ≤ 100;  kw : ‖P.kw‖ ≤ 1
  have e0 := e 0 (by omega); have e1 := e 1 (by omega); have e2 := e 2 (by omega); have e3 := e 3 (by omega)
  --> e0 : ‖s 0 - s' 0‖ ≤ η;  e1 : ‖s 1 - s' 1‖ ≤ η;  e2 : ‖s 2 - s' 2‖ ≤ η;  e3 : ‖s 3 - s' 3‖ ≤ η
  have e4 := e 4 (by omega); have e5 := e 5 (by omega); have e6 := e 6 (by omega); have e7 := e 7 (by omega)
  --> e4 : ‖s 4 - s' 4‖ ≤ η;  e5 : ‖s 5 - s' 5‖ ≤ η;  e6 : ‖s 6 - s' 6‖ ≤ η;  e7 : ‖s 7 - s' 7‖ ≤ η
  have e8 := e 8 (by omega); have e9 := e 9 (by omega); have e10 := e 10 (by omega); have e11 := e 11 (by omega)
  --> e8 : ‖s 8 - s' 8‖ ≤ η;  e9 : ‖s 9 - s' 9‖ ≤ η;  e10 : ‖s 10 - s' 10‖ ≤ η;  e11 : ‖s 11 - s' 11‖ ≤ η
  have n0 := (norm_nonneg _).trans e0
  --> n0 : 0 ≤ η
  have n2 : ‖(2 : ℂ)‖ ≤ 2 := by simp
  have n4 : ‖(4 : ℂ)‖ ≤ 4 := by simp
  have x4 : ∀ x ∈ Icc 0 π, ‖(x : ℂ)‖ ≤ 4 := fun x hx => by rw [Complex.norm_of_nonneg hx.1]; /-> x : ℝ;  hx : x ∈ Icc 0 π  ⊢ x ≤ 4 -/ exact hx.2.trans Real.pi_le_four
  have nW := w +ₙ n2 *ₙ v1 +ₙ n2 *ₙ v2
  --> nW : ‖P.w + 2 * P.v1 + 2 * P.v2‖ ≤ 100 + 2 * 100 + 2 * 100
  rw [← W0] at nW
  --> nW : ‖P.W 0‖ ≤ 100 + 2 * 100 + 2 * 100
  unfold Good at h ⊢
  split_ifs at h ⊢ with hm
  --> hm : m = 0
  --> h : P.Small ε (fun x => 4 * P.kw * s 7 * Sn 1 x) (fun x => ↑x * (4 * P.kw * s 7 * Sn 1 x) + s 4 * P.g0 x - 2 * P.kw * s 5 * Cs 1 x) (s 0) (s 1) (s 2) (s 6) ∧ P.Small ε (fun x => 0) (fun x => s 0 * P.g0 x - 2 * P.kw * s 7 * Cs 1 x) 0 0 0 (s 3)
  --> ⊢ P.Small (ε + 10000 * η) (fun x => 4 * P.kw * s' 7 * Sn 1 x) (fun x => ↑x * (4 * P.kw * s' 7 * Sn 1 x) + s' 4 * P.g0 x - 2 * P.kw * s' 5 * Cs 1 x) (s' 0) (s' 1) (s' 2) (s' 6) ∧ P.Small (ε + 10000 * η) (fun x => 0) (fun x => s' 0 * P.g0 x - 2 * P.kw * s' 7 * Cs 1 x) 0 0 0 (s' 3)
  · have g := fun x => n4 *ₙ v2 *ₙ nC 2 x +ₙ n2 *ₙ v1 *ₙ nC 1 x
    --> g : ∀ (x : ℝ), ‖4 * P.v2 * Cs 2 x + 2 * P.v1 * Cs 1 x‖ ≤ 4 * 100 * 1 + 2 * 100 * 1
    have r := fun x => n4 *ₙ (kw *ₙ e7 *ₙ nS 1 x -ₙ e0 *ₙ (v1 *ₙ nS 1 x +ₙ n2 *ₙ v2 *ₙ nS 2 x))
    --> r : ∀ (x : ℝ), ‖4 * (P.kw * (s 7 - s' 7) * Sn 1 x - (s 0 - s' 0) * (P.v1 * Sn 1 x + 2 * P.v2 * Sn 2 x))‖ ≤ 4 * (1 * η * 1 + η * (100 * 1 + 2 * 100 * 1))
    exact ⟨(h.1.lin (small P.gen0) 1 (s' 0 - s 0)).near (η := 10000 * η) 0 (by simp) (fun x _ => nle (r x) (by ring) (by linarith))
      (fun x hx => nle (x4 x hx *ₙ r x +ₙ e4 *ₙ g x -ₙ n2 *ₙ kw *ₙ e5 *ₙ nC 1 x +ₙ e0 *ₙ n4 *ₙ (v1 *ₙ nC 1 x +ₙ v2 *ₙ nC 2 x)) (by simp only [g0]; ring) (by linarith))
      (by ring) (nle (e1 -ₙ e0) (by ring) (by linarith)) (nle (e2 +ₙ e0 *ₙ nW) (by ring) (by linarith)) (nle e6 (by ring) (by linarith)),
      h.2.near 0 le_rfl (by simp [n0]) (fun x _ => nle (e0 *ₙ g x -ₙ n2 *ₙ kw *ₙ e7 *ₙ nC 1 x) (by simp only [g0]; ring) (by linarith)) rfl (by simp [n0]) (by simp [n0]) (by linarith)⟩
  --> hm : ¬m = 0
  --> h : P.Small ε (fun x => 4 * P.rs m s Sn x) (fun x => ↑x * (4 * P.rs m s Sn x) - 2 * P.qs m s x) 0 (s 8) (s 9 - P.W 0 * s 8) (s 11 / (2 * ↑m) - s 10 / (2 * ↑m ^ 2)) ∧ P.Small ε (fun x => 0) (fun x => -(2 * P.rs m s Cs x)) 0 0 0 (s 10 / (2 * ↑m))
  --> ⊢ P.Small (ε + 10000 * η) (fun x => 4 * P.rs m s' Sn x) (fun x => ↑x * (4 * P.rs m s' Sn x) - 2 * P.qs m s' x) 0 (s' 8) (s' 9 - P.W 0 * s' 8) (s' 11 / (2 * ↑m) - s' 10 / (2 * ↑m ^ 2)) ∧ P.Small (ε + 10000 * η) (fun x => 0) (fun x => -(2 * P.rs m s' Cs x)) 0 0 0 (s' 10 / (2 * ↑m))
  · have k3 : ‖if m = 1 then 0 else P.kw‖ ≤ 1 := by split_ifs <;> simp [kw]
    have r := fun (f : ℝ → ℝ → ℂ) (n : ∀ m x, ‖f m x‖ ≤ 1) x => kw *ₙ e0 *ₙ n (m + 1) x +ₙ e1 *ₙ n m x +ₙ e2 *ₙ n (m - 1) x +ₙ k3 *ₙ e3 *ₙ n (m - 2) x
    --> r : ∀ (f : ℝ → ℝ → ℂ), (∀ (m x : ℝ), ‖f m x‖ ≤ 1) → ∀ (x : ℝ), ‖P.kw * (s 0 - s' 0) * f (↑m + 1) x + (s 1 - s' 1) * f (↑m) x + (s 2 - s' 2) * f (↑m - 1) x + (if m = 1 then 0 else P.kw) * (s 3 - s' 3) * f (↑m - 2) x‖ ≤ 1 * η * 1 + η * 1 + η * 1 + 1 * η * 1
    have im : ‖(m : ℂ)⁻¹‖ ≤ 1 := by simpa using Nat.cast_inv_le_one m
    have i2 : ‖(1 / 2 : ℂ)‖ ≤ 1 := by norm_num
    exact ⟨h.1.near 0 le_rfl (fun x _ => nle (n4 *ₙ r _ nS x) (by simp only [rs]; ring) (by linarith))
      (fun x hx => nle (x4 x hx *ₙ n4 *ₙ r _ nS x -ₙ n2 *ₙ (kw *ₙ e4 *ₙ nC (m + 1) x +ₙ e5 *ₙ nC m x +ₙ e6 *ₙ nC (m - 1) x +ₙ kw *ₙ e7 *ₙ nC (m - 2) x)) (by simp only [rs, qs]; ring) (by linarith))
      rfl (by linarith) (nle (e9 -ₙ nW *ₙ e8) (by ring) (by linarith)) (nle ((e11 -ₙ e10 *ₙ im) *ₙ im *ₙ i2) (by ring) (by linarith)),
      h.2.near 0 le_rfl (by simp [n0]) (fun x _ => nle ((n2 -ₙ n4) *ₙ r _ nC x) (by simp only [rs]; ring) (by linarith)) rfl (by simp [n0]) (by simp [n0])
      (nle (e10 *ₙ im *ₙ i2) (by ring) (by linarith))⟩

/-- Adds the mode `m`. All of `w`, `a = v1 / 2` and `b = v2` have been multiplied by the denominator `n`. -/
def step1 (m : ℕ) (n w a b : ℂ) (s : ℕ → ℂ) (c : ℕ) : ℂ :=
  (if m = 0 then [-(n * n * s 0), n * (2 * b * s 8 - n * s 0), 2 * n * b * s 9 - (w + 4 * a + 2 * b) * (2 * b * s 8 - n * s 0), n * b * s 10,
    n * n * (s 0 - s 4), 2 * n * (b * (s 5 + s 7) - a * (s 4 + s 0)), n * b * (s 11 - s 10), 2 * n * (b * s 1 - a * s 0)]
  else [b * (m + 1) * s 1 - a * (2 * m + 1) * s 0, b * (m + 1) * s 2 - m * (n * m * m + w) * s 0, b * (m + 1) * s 3 - a * (2 * m - 1) * s 0, -(b * (m - 1) * s 0),
    b * ((m + 1) * s 5 + s 1) - a * ((2 * m + 1) * s 4 + 2 * s 0), b * ((m + 1) * s 6 + s 2) - m * (n * m * m + w) * s 4 - (3 * n * m * m + w) * s 0,
    b * ((m + 1) * s 7 + s 3) - a * ((2 * m - 1) * s 4 + 2 * s 0), -(b * ((m - 1) * s 4 + s 0)),
    b * (m + 1) * s 8 - n * s 0, b * (m + 1) * s 9 + 2 * n * m * m * s 0, b * m * s 10 - n * s 0, b * (m * s 11 + s 10) - n * s 4]).getD c 0

/-- The same when `v2 = 0`. -/
def step0 (m : ℕ) (n w a : ℂ) (s : ℕ → ℂ) (c : ℕ) : ℂ :=
  (if m = 0 then [-(n * n * s 1), n * (2 * a * s 8 - n * s 1), 2 * n * a * s 9 - (w + 4 * a) * (2 * a * s 8 - n * s 1), n * a * s 10,
    n * n * (2 * s 1 - s 5), 0, n * a * (s 11 - s 10), n * n * s 0]
  else [(m + 1) * n * m * m * m * s 0, (m + 1) * (a * (2 * m + 1) * s 2 - m * (n * m * m + w) * s 1), -((m + 1) * a * (2 * m - 1) * s 1), 0, 0,
    (m + 1) * (a * ((2 * m + 1) * s 6 + 2 * s 2) - m * (n * m * m + w) * s 5 - (3 * n * m * m + w) * s 1) + (a * (2 * m + 1) * s 2 - m * (n * m * m + w) * s 1),
    -((m + 1) * a * ((2 * m - 1) * s 5 + 2 * s 1) + a * (2 * m - 1) * s 1), 0,
    (m + 1) * (a * (2 * m + 1) * s 8 - n * s 1), (m + 1) * (a * (2 * m + 1) * s 9 + 2 * n * m * m * s 1),
    a * (2 * m + 1) * m * s 10 - n * (m + 1) * s 1, a * ((2 * m + 1) * m * s 11 + (4 * m + 1) * s 10) - n * ((m + 1) * s 5 + s 1)]).getD c 0

lemma modes (m : ℕ) : ((m + 1 : ℕ) : ℝ) = m + 1 ∧ (m : ℝ) + 1 + 1 = m + 2 ∧ (m : ℝ) + 1 - 1 = m ∧ (m : ℝ) + 1 - 2 = m - 1 := by
  push_cast; /-> ⊢ ↑m + 1 = ↑m + 1 ∧ ↑m + 1 + 1 = ↑m + 2 ∧ ↑m + 1 - 1 = ↑m ∧ ↑m + 1 - 2 = ↑m - 1 -/ and_intros <;> first | trivial | ring
lemma modes1 : ((0 + 1 : ℕ) : ℝ) = 1 ∧ (1 : ℝ) + 1 = 2 ∧ (1 : ℝ) - 1 = 0 ∧ (1 : ℝ) - 2 = -1 := by norm_num
lemma norm_succ (m : ℕ) : ‖(m : ℂ) + 1‖ = m + 1 := by exact_mod_cast Complex.norm_natCast (m + 1)

lemma Good.step1 (hk : P.kw = 1) {m s} (h : P.Good (m + 1) ε s) (n : ℂ) :
    P.Good m (‖n * P.v2‖ * (m + 2) * (if m = 0 then ‖n‖ else 1) * ε) (step1 m n (n * P.w) (n * P.v1 / 2) (n * P.v2) s) := by
  rw [Good, if_neg (by omega)] at h
  --> h : P.Small ε (fun x => 4 * P.rs (m + 1) s Sn x) (fun x => ↑x * (4 * P.rs (m + 1) s Sn x) - 2 * P.qs (m + 1) s x) 0 (s 8) (s 9 - P.W 0 * s 8) (s 11 / (2 * ↑(m + 1)) - s 10 / (2 * ↑(m + 1) ^ 2)) ∧ P.Small ε (fun x => 0) (fun x => -(2 * P.rs (m + 1) s Cs x)) 0 0 0 (s 10 / (2 * ↑(m + 1)))
  unfold Good Par.step1
  split_ifs with hm
  --> hm : m = 0  ⊢ (long)
  · subst hm
    --> h : P.Small ε (fun x => 4 * P.rs (0 + 1) s Sn x) (fun x => ↑x * (4 * P.rs (0 + 1) s Sn x) - 2 * P.qs (0 + 1) s x) 0 (s 8) (s 9 - P.W 0 * s 8) (s 11 / (2 * ↑(0 + 1)) - s 10 / (2 * ↑(0 + 1) ^ 2)) ∧ P.Small ε (fun x => 0) (fun x => -(2 * P.rs (0 + 1) s Cs x)) 0 0 0 (s 10 / (2 * ↑(0 + 1)))
    --> ⊢ (long)
    refine ⟨(h.1.lin (small P.gen0) (2 * n * n * P.v2) (-(n * n * s 0))).congr (4 * n * n * P.v2 * s 6) (le_of_eq ?_) fun x => ?_,
      (h.2.lin h.2 (2 * n * n * P.v2) 0).congr (4 * n * n * P.v2 * s 2) (le_of_eq ?_) fun x => ?_⟩
    --> ⊢ ‖2 * n * n * P.v2‖ * ε + ‖-(n * n * s 0)‖ * 0 = ‖n * P.v2‖ * (↑0 + 2) * ‖n‖ * ε
    any_goals (simp only [norm_mul, Complex.norm_ofNat, norm_zero]; push_cast; ring1)
    --> x : ℝ  ⊢ (long)
    all_goals (simp only [rs, qs, g0, hk, W0, modes1, Cs00, Sn00, Cs_neg, List.getD_cons_succ, List.getD_cons_zero]; push_cast; and_intros <;> ring)
  --> hm : ¬m = 0  ⊢ (long)
  · have m0 : (m : ℂ) ≠ 0 := by simpa
    have m1 : (m : ℂ) + 1 ≠ 0 := by norm_cast
    have e : ∀ a b : ℂ, (if m = 1 then 0 else 1) * -(a * (m - 1) * b) = -(a * (m - 1) * b) := by intros; /-> ⊢ (if m = 1 then 0 else 1) * -(a✝ * (↑m - 1) * b✝) = -(a✝ * (↑m - 1) * b✝) -/ split_ifs with h <;> simp [h]
    refine ⟨((h.1.lin h.2 (n * P.v2 * (m + 1)) (n * P.v2)).lin (small (P.gen m hm (s 0) (s 4))) 1 (-n)).congr 0 (le_of_eq ?_) fun x => ?_,
      (h.2.lin (small (P.gen m hm 0 (s 0))) (n * P.v2 * (m + 1)) (-n)).congr 0 ?_ fun x => ?_⟩
    --> ⊢ ‖1‖ * (‖n * P.v2 * (↑m + 1)‖ * ε + ‖n * P.v2‖ * ε) + ‖-n‖ * 0 = ‖n * P.v2‖ * (↑m + 2) * 1 * ε
    · simp only [norm_mul, norm_succ, norm_one]; /-> ⊢ 1 * (‖n‖ * ‖P.v2‖ * (↑m + 1) * ε + ‖n‖ * ‖P.v2‖ * ε) + ‖-n‖ * 0 = ‖n‖ * ‖P.v2‖ * (↑m + 2) * 1 * ε -/ ring
    on_goal 2 => have := h.1.nn; simp only [norm_mul, norm_succ, mul_zero, add_zero, mul_one]; gcongr; /-> this : 0 ≤ ε  ⊢ 1 ≤ 2 -/ norm_num
    --> x : ℝ  ⊢ (long)
    all_goals (simp only [rs, qs, row, row', hk, modes, List.getD_cons_succ, List.getD_cons_zero, e, if_neg (show m + 1 ≠ 1 by omega)]
               push_cast; and_intros <;> first | ring1 | (field_simp; ring))

lemma Good.step0 (hk : P.kw = 0) (hv : P.v2 = 0) {m s} (h : P.Good (m + 1) ε s) (n : ℂ) :
    P.Good m (‖n * P.v1 / 2‖ * ((2 * m + 1) * (m + 1) + (4 * m + 3)) * (if m = 0 then ‖n‖ else 1) * ε) (step0 m n (n * P.w) (n * P.v1 / 2) s) := by
  rw [Good, if_neg (by omega)] at h
  --> h : P.Small ε (fun x => 4 * P.rs (m + 1) s Sn x) (fun x => ↑x * (4 * P.rs (m + 1) s Sn x) - 2 * P.qs (m + 1) s x) 0 (s 8) (s 9 - P.W 0 * s 8) (s 11 / (2 * ↑(m + 1)) - s 10 / (2 * ↑(m + 1) ^ 2)) ∧ P.Small ε (fun x => 0) (fun x => -(2 * P.rs (m + 1) s Cs x)) 0 0 0 (s 10 / (2 * ↑(m + 1)))
  have := h.1.nn
  --> this : 0 ≤ ε
  unfold Good Par.step0
  split_ifs with hm
  --> hm : m = 0  ⊢ (long)
  · subst hm
    --> h : P.Small ε (fun x => 4 * P.rs (0 + 1) s Sn x) (fun x => ↑x * (4 * P.rs (0 + 1) s Sn x) - 2 * P.qs (0 + 1) s x) 0 (s 8) (s 9 - P.W 0 * s 8) (s 11 / (2 * ↑(0 + 1)) - s 10 / (2 * ↑(0 + 1) ^ 2)) ∧ P.Small ε (fun x => 0) (fun x => -(2 * P.rs (0 + 1) s Cs x)) 0 0 0 (s 10 / (2 * ↑(0 + 1)))
    --> ⊢ (long)
    refine ⟨(h.1.lin (small P.gen0) (n * n * P.v1) (-(n * n * s 1))).congr (2 * n * n * P.v1 * s 6) ?_ fun x => ?_,
      (h.2.lin h.2 (n * n * P.v1) 0).congr (2 * n * n * P.v1 * s 2) ?_ fun x => ?_⟩
    --> ⊢ ‖n * n * P.v1‖ * ε + ‖-(n * n * s 1)‖ * 0 ≤ ‖n * P.v1 / 2‖ * ((2 * ↑0 + 1) * (↑0 + 1) + (4 * ↑0 + 3)) * ‖n‖ * ε
    any_goals (simp only [norm_mul, norm_div, Complex.norm_ofNat, norm_zero]; push_cast; big)
    --> x : ℝ  ⊢ (long)
    all_goals (simp only [rs, qs, g0, hk, hv, W0, modes1, Cs00, Sn00, Cs_neg, List.getD_cons_succ, List.getD_cons_zero]; push_cast; and_intros <;> ring)
  --> hm : ¬m = 0  ⊢ (long)
  · have m0 : (m : ℂ) ≠ 0 := by simpa
    have m1 : (m : ℂ) + 1 ≠ 0 := by norm_cast
    refine ⟨((h.1.lin h.2 (n * P.v1 / 2 * ((2 * m + 1) * (m + 1) : ℕ)) (n * P.v1 / 2 * (4 * m + 3 : ℕ))).lin (small (P.gen m hm ((m + 1) * s 1) ((m + 1) * s 5 + s 1))) 1 (-n)).congr 0 (le_of_eq ?_) fun x => ?_,
      (h.2.lin (small (P.gen m hm 0 ((m + 1) * s 1))) (n * P.v1 / 2 * ((2 * m + 1) * (m + 1) : ℕ)) (-n)).congr 0 ?_ fun x => ?_⟩
    --> ⊢ ‖1‖ * (‖n * P.v1 / 2 * ↑((2 * m + 1) * (m + 1))‖ * ε + ‖n * P.v1 / 2 * ↑(4 * m + 3)‖ * ε) + ‖-n‖ * 0 = … * 1 * ε
    · simp only [norm_mul, Complex.norm_natCast, norm_one]; push_cast; /-> ⊢ 1 * (‖n * P.v1 / 2‖ * ((2 * ↑m + 1) * (↑m + 1)) * ε + ‖n * P.v1 / 2‖ * (4 * ↑m + 3) * ε) + ‖-n‖ * 0 = … -/ ring
    on_goal 2 => simp only [norm_mul, Complex.norm_natCast]; push_cast; /-> ⊢ ‖n * P.v1 / 2‖ * ((2 * ↑m + 1) * (↑m + 1)) * ε + ‖-n‖ * 0 ≤ … * 1 * ε -/ big
    --> x : ℝ  ⊢ (long)
    all_goals (simp only [rs, qs, row, row', hk, hv, modes, List.getD_cons_succ, List.getD_cons_zero, ite_self]
               push_cast; and_intros <;> first | ring1 | (field_simp; ring))

/-- Two solutions combine into one whose residual vanishes. -/
lemma Good.combine {X Y y : ℕ → ℂ} (hX : P.Good 0 ε X) (hY : P.Good 0 ε Y) {f : ℂ} {N0 N1 iD : ℝ}
    (e : ∀ o < 7, y o = f * (X o * Y 7 - X 7 * Y o)) (e7 : y 7 = f * (X 3 * Y 0 - X 0 * Y 3))
    (bX : ∀ c < 8, ‖X c‖ ≤ N0) (bY : ∀ c < 8, ‖Y c‖ ≤ N0) (b : ∀ c < 8, ‖y c‖ ≤ N1) (ne : y 0 ≠ 0) (inv : ‖(y 0)⁻¹‖ ≤ iD) :
    P.Small (6 * ‖f‖ * N0 * N1 * iD ^ 2 * ε) (fun _ => 0) (fun _ => 0) 1 (y 1 / y 0) (y 2 / y 0) ((y 0 * y 6 - y 4 * y 3 + y 5 * y 7) / y 0 ^ 2) := by
  have e0 := hX.nn
  --> e0 : 0 ≤ ε
  have := (norm_nonneg _).trans (bX 0 (by omega))
  --> this : 0 ≤ N0
  have := (norm_nonneg _).trans (b 0 (by omega))
  --> this : 0 ≤ N1
  rw [Good, if_pos rfl] at hX hY
  --> hX : P.Small ε (fun x => 4 * P.kw * X 7 * Sn 1 x) (fun x => ↑x * (4 * P.kw * X 7 * Sn 1 x) + X 4 * P.g0 x - 2 * P.kw * X 5 * Cs 1 x) (X 0) (X 1) (X 2) (X 6) ∧ P.Small ε (fun x => 0) (fun x => X 0 * P.g0 x - 2 * P.kw * X 7 * Cs 1 x) 0 0 0 (X 3)
  --> hY : P.Small ε (fun x => 4 * P.kw * Y 7 * Sn 1 x) (fun x => ↑x * (4 * P.kw * Y 7 * Sn 1 x) + Y 4 * P.g0 x - 2 * P.kw * Y 5 * Cs 1 x) (Y 0) (Y 1) (Y 2) (Y 6) ∧ P.Small ε (fun x => 0) (fun x => Y 0 * P.g0 x - 2 * P.kw * Y 7 * Cs 1 x) 0 0 0 (Y 3)
  have l : ∀ c < 8, ‖f * Y c‖ * ε + ‖-(f * X c)‖ * ε ≤ ‖f‖ * N0 * ε + ‖f‖ * N0 * ε := fun c hc => by
    --> c : ℕ;  hc : c < 8  ⊢ ‖f * Y c‖ * ε + ‖-(f * X c)‖ * ε ≤ ‖f‖ * N0 * ε + ‖f‖ * N0 * ε
    simp only [norm_neg, norm_mul]; gcongr; /-> ⊢ ‖Y c‖ ≤ N0 -/ exacts [bY c hc, bX c hc]
  have p1 : P.Small _ (fun _ => 0) (fun x => y 4 * P.g0 x - 2 * P.kw * y 5 * Cs 1 x) (y 0) (y 1) (y 2) (y 6) :=
    (hX.1.lin hY.1 _ _).congr 0 (l 7 (by omega)) fun x => by simp (disch := omega) only [e]; /-> x : ℝ  ⊢ (long) -/ and_intros <;> ring
  --> p1 : P.Small (‖f‖ * N0 * ε + ‖f‖ * N0 * ε) (fun x => 0) (fun x => y 4 * P.g0 x - 2 * P.kw * y 5 * Cs 1 x) (y 0) (y 1) (y 2) (y 6)
  have p2 : P.Small _ (fun _ => 0) (fun x => y 0 * P.g0 x) 0 0 0 (y 3) :=
    (hX.2.lin hY.2 _ _).congr 0 (l 7 (by omega)) fun x => by simp (disch := omega) only [e]; /-> x : ℝ  ⊢ f * Y 7 * 0 + -(f * X 7) * 0 = 0 ∧ f * Y 7 * (X 0 * P.g0 x - 2 * P.kw * X 7 * Cs 1 x) + -(f * X 7) * (Y 0 * P.g0 x - 2 * P.kw * Y 7 * Cs 1 x) + 0 = f * (X 0 * Y 7 - X 7 * Y 0) * P.g0 x ∧ f * Y 7 * 0 + -(f * X 7) * 0 = 0 ∧ f * Y 7 * 0 + -(f * X 7) * 0 = 0 ∧ f * Y 7 * 0 + -(f * X 7) * 0 = 0 ∧ f * Y 7 * X 3 + -(f * X 7) * Y 3 = f * (X 3 * Y 7 - X 7 * Y 3) -/ and_intros <;> ring
  --> p2 : P.Small (‖f‖ * N0 * ε + ‖f‖ * N0 * ε) (fun x => 0) (fun x => y 0 * P.g0 x) 0 0 0 (y 3)
  have p3 : P.Small _ (fun _ => 0) (fun x => 2 * P.kw * y 0 * Cs 1 x) 0 0 0 (y 7) :=
    (hX.2.lin hY.2 _ _).congr 0 (l 0 (by omega)) fun x => by simp (disch := omega) only [e, e7]; /-> x : ℝ  ⊢ f * Y 0 * 0 + -(f * X 0) * 0 = 0 ∧ f * Y 0 * (X 0 * P.g0 x - 2 * P.kw * X 7 * Cs 1 x) + -(f * X 0) * (Y 0 * P.g0 x - 2 * P.kw * Y 7 * Cs 1 x) + 0 = 2 * P.kw * (f * (X 0 * Y 7 - X 7 * Y 0)) * Cs 1 x ∧ f * Y 0 * 0 + -(f * X 0) * 0 = 0 ∧ f * Y 0 * 0 + -(f * X 0) * 0 = 0 ∧ f * Y 0 * 0 + -(f * X 0) * 0 = 0 ∧ f * Y 0 * X 3 + -(f * X 0) * Y 3 = f * (X 3 * Y 0 - X 0 * Y 3) -/ and_intros <;> ring
  --> p3 : P.Small (‖f‖ * N0 * ε + ‖f‖ * N0 * ε) (fun x => 0) (fun x => 2 * P.kw * y 0 * Cs 1 x) 0 0 0 (y 7)
  refine ((p1.lin p2 (y 0) (- y 4)).lin p3 ((y 0)⁻¹ ^ 2) ((y 0)⁻¹ ^ 2 * y 5)).congr 0 ?_ fun x => by and_intros <;> field_simp <;> ring
  --> ⊢ ‖(y 0)⁻¹ ^ 2‖ * (‖y 0‖ * (‖f‖ * N0 * ε + ‖f‖ * N0 * ε) + ‖-y 4‖ * (‖f‖ * N0 * ε + ‖f‖ * N0 * ε)) + ‖(y 0)⁻¹ ^ 2 * y 5‖ * (‖f‖ * N0 * ε + ‖f‖ * N0 * ε) ≤ 6 * ‖f‖ * N0 * N1 * iD ^ 2 * ε
  simp only [norm_mul, norm_pow, norm_neg]
  --> ⊢ ‖(y 0)⁻¹‖ ^ 2 * (… + ‖y 4‖ * (‖f‖ * N0 * ε + ‖f‖ * N0 * ε)) + ‖(y 0)⁻¹‖ ^ 2 * ‖y 5‖ * (‖f‖ * N0 * ε + ‖f‖ * N0 * ε) ≤ 6 * ‖f‖ * N0 * N1 * iD ^ 2 * ε
  calc _ ≤ iD ^ 2 * (N1 * (‖f‖ * N0 * ε + ‖f‖ * N0 * ε) + N1 * (‖f‖ * N0 * ε + ‖f‖ * N0 * ε)) + iD ^ 2 * N1 * (‖f‖ * N0 * ε + ‖f‖ * N0 * ε) := by
        gcongr <;> exact b _ (by omega)
    _ = _ := by ring

end Par
end Wan
end

noncomputable section
set_option maxHeartbeats 2000000
namespace Wan
open Finset
open scoped Real

/-! ## Polynomials whose coefficients are sums of limbs -/

def pv (f : ℕ → ℝ) (d : ℕ) (t : ℂ) : ℂ := ∑ i ∈ range d, f i * t ^ i
def cv (f : ℕ → ℝ) (d : ℕ) (g : ℕ → ℝ) (e i : ℕ) : ℝ := ∑ j ∈ range d, if j ≤ i ∧ i - j < e then f j * g (i - j) else 0

lemma pv_norm (f d) {t : ℂ} (ht : ‖t‖ ≤ 1) : ‖pv f d t‖ ≤ ∑ i ∈ range d, |f i| :=
  norm_sum_le_of_le _ fun i _ => by
    --> ⊢ ‖↑(f i) * t ^ i‖ ≤ |f i|
    rw [norm_mul, norm_pow, Complex.norm_real]; /-> ⊢ ‖f i‖ * ‖t‖ ^ i ≤ |f i| -/ exact mul_le_of_le_one_right (norm_nonneg _) (pow_le_one₀ (norm_nonneg _) ht)

lemma sum_shift (F : ℕ → ℂ) {j e n : ℕ} (h : e = 0 ∨ j + e ≤ n) :
    ∑ i ∈ range n, (if j ≤ i ∧ i - j < e then F (i - j) else 0) = ∑ i ∈ range e, F i := by
  rw [← sum_filter]
  --> ⊢ ∑ a ∈ range n with j ≤ a ∧ a - j < e, F (a - j) = ∑ i ∈ range e, F i
  refine sum_nbij' (· - j) (· + j) ?_ ?_ ?_ ?_ (fun _ _ => rfl) <;> simp only [mem_filter, mem_range] <;> omega

lemma sum_conv (F : ℕ → ℕ → ℂ) {d e n : ℕ} (h : d = 0 ∨ e = 0 ∨ d + e ≤ n + 1) :
    ∑ i ∈ range n, ∑ j ∈ range d, (if j ≤ i ∧ i - j < e then F j (i - j) else 0) = ∑ j ∈ range d, ∑ i ∈ range e, F j i := by
  rw [sum_comm]
  --> ⊢ (∑ y ∈ range d, ∑ x ∈ range n, if y ≤ x ∧ x - y < e then F y (x - y) else 0) = ∑ j ∈ range d, ∑ i ∈ range e, F j i
  exact sum_congr rfl fun j hj => sum_shift _ (by have := mem_range.1 hj; /-> j : ℕ;  hj : j ∈ range d;  this : j < d  ⊢ e = 0 ∨ j + e ≤ n -/ omega)

lemma pv_cv (f g) {d e n : ℕ} (h : d = 0 ∨ e = 0 ∨ d + e ≤ n + 1) (t) : pv (cv f d g e) n t = pv f d t * pv g e t := by
  rw [pv, pv, pv, sum_mul_sum, ← sum_conv _ h]
  --> ⊢ ∑ i ∈ range n, ↑(cv f d g e i) * t ^ i = ∑ i ∈ range n, ∑ j ∈ range d, if j ≤ i ∧ i - j < e then ↑(f j) * t ^ j * (↑(g (i - j)) * t ^ (i - j)) else 0
  refine sum_congr rfl fun i _ => ?_
  --> i : ℕ;  x✝ : i ∈ range n  ⊢ ↑(cv f d g e i) * t ^ i = …
  rw [cv, Complex.ofReal_sum, sum_mul]
  --> ⊢ ∑ i_1 ∈ range d, ↑(if i_1 ≤ i ∧ i - i_1 < e then f i_1 * g (i - i_1) else 0) * t ^ i = …
  refine sum_congr rfl fun j _ => ?_
  --> j : ℕ;  x✝ : j ∈ range d  ⊢ ↑(if j ≤ i ∧ i - j < e then f j * g (i - j) else 0) * t ^ i = …
  split_ifs with h
  --> h : j ≤ i ∧ i - j < e  ⊢ ↑(f j * g (i - j)) * t ^ i = ↑(f j) * t ^ j * (↑(g (i - j)) * t ^ (i - j))
  · rw [← pow_mul_pow_sub t h.1]; push_cast; /-> ⊢ ↑(f j) * ↑(g (i - j)) * (t ^ j * t ^ (i - j)) = ↑(f j) * t ^ j * (↑(g (i - j)) * t ^ (i - j)) -/ ring
  --> h : ¬(j ≤ i ∧ i - j < e)  ⊢ ↑0 * t ^ i = 0
  · simp

lemma pv_sum (s : Finset ℕ) (f : ℕ → ℕ → ℝ) (d t) : pv (fun i => ∑ u ∈ s, f u i) d t = ∑ u ∈ s, pv (f u) d t := by
  simp only [pv, Complex.ofReal_sum, sum_mul]; /-> ⊢ ∑ x ∈ range d, ∑ i ∈ s, ↑(f i x) * t ^ x = ∑ u ∈ s, ∑ i ∈ range d, ↑(f u i) * t ^ i -/ exact sum_comm
lemma pv_add (f g : ℕ → ℝ) (d t) : pv (fun i => f i + g i) d t = pv f d t + pv g d t := by simp [pv, add_mul, sum_add_distrib]
lemma pv_sub (f g : ℕ → ℝ) (d t) : pv (fun i => f i - g i) d t = pv f d t - pv g d t := by simp [pv, sub_mul]

lemma pv_supp {f : ℕ → ℝ} {d n : ℕ} (h : d ≤ n ∧ ∀ i < n - d, f (d + i) = 0) (t) : pv f d t = pv f n t := by
  obtain ⟨e, rfl⟩ := Nat.exists_eq_add_of_le h.1
  --> e : ℕ;  h : d ≤ d + e ∧ ∀ i < d + e - d, f (d + i) = 0  ⊢ pv f d t = pv f (d + e) t
  rw [pv, pv, sum_range_add, sum_eq_zero (s := range e), add_zero]
  --> ⊢ ∀ x ∈ range e, ↑(f (d + x)) * t ^ (d + x) = 0
  intro i hi; rw [h.2 i (by simpa using hi)]; /-> i : ℕ;  hi : i ∈ range e  ⊢ ↑0 * t ^ (d + i) = 0 -/ simp

lemma sum_chunk (F : ℕ → ℂ) (k n : ℕ) : ∑ i ∈ range (k * n), F i = ∑ I ∈ range n, ∑ a ∈ range k, F (k * I + a) := by
  induction n with
  | zero => simp
  | succ n ih => rw [mul_add_one, sum_range_add, ih, sum_range_succ]

/-- A bilinear algorithm for a `k` by `k` Toeplitz matrix times a vector, with `p` products. -/
structure Toom where
  (k p : ℕ)
  (A B W : ℕ → ℕ → ℝ)
  sc : ℝ
  ok : 0 < k ∧ p + 1 = 2 * k ∧ 0 < sc ∧ ∀ a < k, ∀ b < k, ∀ j < p, ∑ e ∈ range p, A e a * B e b * W e j = if j + b + 1 = a + k then sc else 0

namespace Toom
variable (T : Toom)
def ex (f : ℕ → ℝ) (d e w : ℕ) : ℝ :=
  ∑ j ∈ range T.p, T.W e j * if T.k ≤ T.k * w + j + 1 ∧ T.k * w + j + 1 - T.k < d then f (T.k * w + j + 1 - T.k) else 0
def ey (g : ℕ → ℝ) (d e J : ℕ) : ℝ := ∑ b ∈ range T.k, T.B e b * if T.k * J + b < d then g (T.k * J + b) else 0
def wx (d : ℕ) : ℕ := if d = 0 then 0 else (d + 2 * T.k - 2) / T.k
def wy (d : ℕ) : ℕ := (d + T.k - 1) / T.k
def out (P : ℕ → ℕ → ℝ) (n : ℕ) (t : ℂ) : ℂ := pv (fun i => ∑ e ∈ range T.p, T.A e (i % T.k) * P (i / T.k) e) (T.k * n) t

lemma out_sum (s : Finset ℕ) (P : ℕ → ℕ → ℕ → ℝ) (n t) : T.out (fun I e => ∑ u ∈ s, P u I e) n t = ∑ u ∈ s, T.out (P u) n t := by
  simp only [out, ← pv_sum, mul_sum]; congr 1; ext i; /-> i : ℕ  ⊢ ∑ x ∈ range T.p, ∑ i_1 ∈ s, T.A x (i % T.k) * P i_1 (i / T.k) x = ∑ u ∈ s, ∑ e ∈ range T.p, T.A e (i % T.k) * P u (i / T.k) e -/ exact sum_comm
lemma out_mul (c : ℝ) (P : ℕ → ℕ → ℝ) (n t) : T.out (fun I e => c * P I e) n t = c * T.out P n t := by
  simp only [out, pv, mul_left_comm _ c, ← mul_sum, Complex.ofReal_mul, mul_assoc]
lemma out_ite (c : Prop) [Decidable c] (P : ℕ → ℕ → ℝ) (n t) : T.out (fun I e => if c then P I e else 0) n t = if c then T.out P n t else 0 := by
  split_ifs <;> simp [out, pv]

lemma block (f g d d' w J) {a : ℕ} (ha : a < T.k) : ∑ e ∈ range T.p, T.A e a * (T.ex f d e w * T.ey g d' e J) =
    T.sc * ∑ b ∈ range T.k, (if b ≤ T.k * w + a ∧ T.k * w + a - b < d then f (T.k * w + a - b) else 0) * if T.k * J + b < d' then g (T.k * J + b) else 0 := by
  obtain ⟨k0, hp, -, h⟩ := T.ok
  --> k0 : 0 < T.k;  hp : T.p + 1 = 2 * T.k
  --> h : ∀ a < T.k, ∀ b < T.k, ∀ j < T.p, ∑ e ∈ range T.p, T.A e a * T.B e b * T.W e j = if j + b + 1 = a + T.k then T.sc else 0
  have key : ∀ F G : ℕ → ℝ, ∑ e ∈ range T.p, T.A e a * ((∑ j ∈ range T.p, T.W e j * F j) * ∑ b ∈ range T.k, T.B e b * G b) =
      T.sc * ∑ b ∈ range T.k, F (a + T.k - 1 - b) * G b := by
    intro F G
    --> F G : ℕ → ℝ
    simp only [mul_sum, sum_mul]
    --> ⊢ ∑ x ∈ range T.p, ∑ x_1 ∈ range T.k, ∑ i ∈ range T.p, T.A x a * (T.W x i * F i * (T.B x x_1 * G x_1)) = ∑ i ∈ range T.k, T.sc * (F (a + T.k - 1 - i) * G i)
    rw [sum_comm]
    --> ⊢ ∑ y ∈ range T.k, ∑ x ∈ range T.p, ∑ i ∈ range T.p, T.A x a * (T.W x i * F i * (T.B x y * G y)) = …
    refine sum_congr rfl fun b hb => ?_
    --> b : ℕ;  hb : b ∈ range T.k
    --> ⊢ ∑ x ∈ range T.p, ∑ i ∈ range T.p, T.A x a * (T.W x i * F i * (T.B x b * G b)) = T.sc * (F (a + T.k - 1 - b) * G b)
    have hb := mem_range.1 hb
    --> hb : b < T.k
    have : ∀ j ∈ range T.p, ∑ e ∈ range T.p, T.A e a * (T.W e j * F j * (T.B e b * G b)) = if j = a + T.k - 1 - b then T.sc * (F j * G b) else 0 := by
      intro j hj
      --> j : ℕ;  hj : j ∈ range T.p
      rw [← zero_mul (F j * G b), ← ite_mul, if_congr (show _ ↔ j + b + 1 = a + T.k by omega) rfl rfl, ← h a ha b hb j (mem_range.1 hj), sum_mul]
      --> ⊢ … = ∑ i ∈ range T.p, T.A i a * T.B i b * T.W i j * (F j * G b)
      exact sum_congr rfl fun _ _ => by ring
    rw [sum_comm, sum_congr rfl this, sum_ite_eq', if_pos (mem_range.2 (by omega))]
  simp only [ex, ey]
  --> ⊢ ∑ e ∈ range T.p, T.A e a * ((∑ j ∈ range T.p, T.W e j * if T.k ≤ T.k * w + j + 1 ∧ T.k * w + j + 1 - T.k < d then f (T.k * w + j + 1 - T.k) else 0) * ∑ b ∈ range T.k, T.B e b * …) = T.sc * ∑ b ∈ range T.k, (if b ≤ T.k * w + a ∧ T.k * w + a - b < d then f (T.k * w + a - b) else 0) * if T.k * J + b < d' then g (T.k * J + b) else 0
  rw [key]; congr 1
  --> ⊢ (∑ b ∈ range T.k, (if T.k ≤ T.k * w + (a + T.k - 1 - b) + 1 ∧ T.k * w + (a + T.k - 1 - b) + 1 - T.k < d then f (T.k * w + (a + T.k - 1 - b) + 1 - T.k) else 0) * …) = …
  refine sum_congr rfl fun b hb => ?_
  --> b : ℕ;  hb : b ∈ range T.k
  --> ⊢ ((if T.k ≤ T.k * w + (a + T.k - 1 - b) + 1 ∧ T.k * w + (a + T.k - 1 - b) + 1 - T.k < d then f (T.k * w + (a + T.k - 1 - b) + 1 - T.k) else 0) * if T.k * J + b < d' then g (T.k * J + b) else 0) = (if b ≤ T.k * w + a ∧ T.k * w + a - b < d then f (T.k * w + a - b) else 0) * if T.k * J + b < d' then g (T.k * J + b) else 0
  have hb := mem_range.1 hb
  --> hb : b < T.k
  congr 1
  --> ⊢ … = if … then f (T.k * w + a - b) else 0
  exact if_congr (by omega) (congrArg f (by omega)) rfl

lemma out_cv (f g) {d d' n : ℕ} (h : T.wx d + T.wy d' ≤ n + 1) (t) :
    T.out (fun I e => cv (T.ex f d e) (T.wx d) (T.ey g d' e) (T.wy d') I) n t = T.sc * (pv f d t * pv g d' t) := by
  have k0 := T.ok.1
  --> k0 : 0 < T.k
  let X : ℕ → ℕ → ℂ := fun b i => if b ≤ i ∧ i - b < d then f (i - b) * t ^ (i - b) else 0
  let Y : ℕ → ℂ := fun i => if i < d' then g i * t ^ i else 0
  have hX : ∀ b ∈ range T.k, pv f d t = ∑ i ∈ range (T.k * T.wx d), X b i := fun b hb => by
    --> b : ℕ;  hb : b ∈ range T.k  ⊢ pv f d t = ∑ i ∈ range (T.k * T.wx d), X b i
    refine (sum_shift (fun i => f i * t ^ i) ?_).symm
    --> ⊢ d = 0 ∨ b + d ≤ T.k * T.wx d
    have := Nat.lt_mul_div_succ (d + 2 * T.k - 2) k0
    --> this : d + 2 * T.k - 2 < T.k * ((d + 2 * T.k - 2) / T.k + 1)
    have := mem_range.1 hb
    --> this : b < T.k
    rw [mul_add_one] at *; unfold wx; /-> this✝ : d + 2 * T.k - 2 < T.k * ((d + 2 * T.k - 2) / T.k) + T.k  ⊢ d = 0 ∨ b + d ≤ T.k * if d = 0 then 0 else (d + 2 * T.k - 2) / T.k -/ split_ifs <;> omega
  have hY : pv g d' t = ∑ i ∈ range (T.k * T.wy d'), Y i := by
    have := Nat.lt_mul_div_succ (d' + T.k - 1) k0
    --> this : d' + T.k - 1 < T.k * ((d' + T.k - 1) / T.k + 1)
    simpa [pv, Y] using (sum_shift (fun i => g i * t ^ i) (j := 0) (e := d') (n := T.k * T.wy d') (by rw [mul_add_one] at *; unfold wy; omega)).symm
  calc _ = ∑ w ∈ range (T.wx d), ∑ J ∈ range (T.wy d'), ∑ a ∈ range T.k, ∑ b ∈ range T.k, T.sc * (X b (T.k * w + a) * Y (T.k * J + b)) := by
        rw [← sum_conv _ (.inr (.inr h)), out, pv, sum_chunk]
        --> ⊢ ∑ I ∈ range n, ∑ a ∈ range T.k, ↑(∑ e ∈ range T.p, T.A e ((T.k * I + a) % T.k) * cv (T.ex f d e) (T.wx d) (T.ey g d' e) (T.wy d') ((T.k * I + a) / T.k)) * t ^ (T.k * I + a) = ∑ i ∈ range n, ∑ j ∈ range (T.wx d), if j ≤ i ∧ i - j < T.wy d' then ∑ a ∈ range T.k, ∑ b ∈ range T.k, ↑T.sc * (X b (T.k * j + a) * Y (T.k * (i - j) + b)) else 0
        refine sum_congr rfl fun I _ => ?_
        --> I : ℕ;  x✝ : I ∈ range n
        --> ⊢ … = ∑ j ∈ range (T.wx d), if j ≤ I ∧ I - j < T.wy d' then ∑ a ∈ range T.k, ∑ b ∈ range T.k, ↑T.sc * (X b (T.k * j + a) * Y (T.k * (I - j) + b)) else 0
        refine Eq.trans ?_ (sum_congr rfl fun _ _ => (ite_sum_zero _ _ _).symm)
        --> ⊢ … = ∑ x ∈ range (T.wx d), ∑ x_1 ∈ range T.k, if x ≤ I ∧ I - x < T.wy d' then ∑ b ∈ range T.k, ↑T.sc * (X b (T.k * x + x_1) * Y (T.k * (I - x) + b)) else 0
        rw [sum_comm]
        --> ⊢ … = ∑ y ∈ range T.k, ∑ x ∈ range (T.wx d), if x ≤ I ∧ I - x < T.wy d' then ∑ b ∈ range T.k, ↑T.sc * (X b (T.k * x + y) * Y (T.k * (I - x) + b)) else 0
        refine sum_congr rfl fun a ha => ?_
        --> a : ℕ;  ha : a ∈ range T.k
        --> ⊢ … = ∑ x ∈ range (T.wx d), if x ≤ I ∧ I - x < T.wy d' then ∑ b ∈ range T.k, ↑T.sc * (X b (T.k * x + a) * Y (T.k * (I - x) + b)) else 0
        have ha := mem_range.1 ha
        --> ha : a < T.k
        simp only [Nat.mul_add_mod, Nat.mod_eq_of_lt ha, Nat.mul_add_div k0, Nat.div_eq_of_lt ha, add_zero, cv, mul_sum]
        --> ⊢ ↑(∑ x ∈ range T.p, ∑ i ∈ range (T.wx d), T.A x a * if i ≤ I ∧ I - i < T.wy d' then T.ex f d x i * T.ey g d' x (I - i) else 0) * t ^ (T.k * I + a) = …
        rw [sum_comm, Complex.ofReal_sum, sum_mul]
        --> ⊢ ∑ i ∈ range (T.wx d), ↑(∑ x ∈ range T.p, …) * t ^ (T.k * I + a) = …
        refine sum_congr rfl fun w _ => ?_
        --> w : ℕ;  x✝ : w ∈ range (T.wx d)
        --> ⊢ ↑(∑ x ∈ range T.p, T.A x a * if w ≤ I ∧ I - w < T.wy d' then T.ex f d x w * T.ey g d' x (I - w) else 0) * t ^ (T.k * I + a) = if w ≤ I ∧ I - w < T.wy d' then ∑ b ∈ range T.k, ↑T.sc * (X b (T.k * w + a) * Y (T.k * (I - w) + b)) else 0
        split_ifs with hw
        --> hw : w ≤ I ∧ I - w < T.wy d'
        --> ⊢ ↑(∑ x ∈ range T.p, T.A x a * (T.ex f d x w * T.ey g d' x (I - w))) * t ^ (T.k * I + a) = …
        · rw [T.block _ _ _ _ _ _ ha, mul_sum, Complex.ofReal_sum, sum_mul]
          --> ⊢ ∑ i ∈ range T.k, ↑(T.sc * ((if i ≤ T.k * w + a ∧ T.k * w + a - i < d then f (T.k * w + a - i) else 0) * if T.k * (I - w) + i < d' then g (T.k * (I - w) + i) else 0)) * t ^ (T.k * I + a) = …
          refine sum_congr rfl fun b _ => ?_
          --> b : ℕ;  x✝ : b ∈ range T.k
          --> ⊢ ↑(T.sc * ((if b ≤ T.k * w + a ∧ T.k * w + a - b < d then f (T.k * w + a - b) else 0) * if T.k * (I - w) + b < d' then g (T.k * (I - w) + b) else 0)) * t ^ (T.k * I + a) = …
          obtain ⟨J, rfl⟩ := Nat.exists_eq_add_of_le hw.1
          --> J : ℕ;  x✝ : w + J ∈ range n;  hw : w ≤ w + J ∧ w + J - w < T.wy d'
          --> ⊢ ↑(T.sc * (… * if T.k * (w + J - w) + b < d' then g (T.k * (w + J - w) + b) else 0)) * t ^ (T.k * (w + J) + a) = ↑T.sc * (X b (T.k * w + a) * Y (T.k * (w + J - w) + b))
          simp only [X, Y, Nat.add_sub_cancel_left]
          --> ⊢ ↑(T.sc * (… * if T.k * J + b < d' then g (T.k * J + b) else 0)) * t ^ (T.k * (w + J) + a) = ↑T.sc * ((if b ≤ T.k * w + a ∧ T.k * w + a - b < d then ↑(f (T.k * w + a - b)) * t ^ (T.k * w + a - b) else 0) * if T.k * J + b < d' then ↑(g (T.k * J + b)) * t ^ (T.k * J + b) else 0)
          split_ifs with h1 h2 <;> try (simp; done)
          --> h1 : b ≤ T.k * w + a ∧ T.k * w + a - b < d;  h2 : T.k * J + b < d'
          --> ⊢ ↑(T.sc * (f (T.k * w + a - b) * g (T.k * J + b))) * t ^ (T.k * (w + J) + a) = ↑T.sc * (… * (↑(g (T.k * J + b)) * t ^ (T.k * J + b)))
          rw [show T.k * (w + J) + a = (T.k * w + a - b) + (T.k * J + b) by rw [mul_add]; omega]; push_cast; /-> ⊢ ↑T.sc * (↑(f (T.k * w + a - b)) * ↑(g (T.k * J + b))) * t ^ (T.k * w + a - b + (T.k * J + b)) = … -/ ring
        --> hw : ¬(w ≤ I ∧ I - w < T.wy d')  ⊢ ↑(∑ x ∈ range T.p, T.A x a * 0) * t ^ (T.k * I + a) = 0
        · simp
    _ = _ := by
        rw [hY, sum_chunk, sum_comm, mul_sum, mul_sum]
        --> ⊢ ∑ y ∈ range (T.wy d'), ∑ x ∈ range (T.wx d), ∑ a ∈ range T.k, ∑ b ∈ range T.k, ↑T.sc * (X b (T.k * x + a) * Y (T.k * y + b)) = ∑ i ∈ range (T.wy d'), ↑T.sc * (pv f d t * ∑ a ∈ range T.k, Y (T.k * i + a))
        refine sum_congr rfl fun J _ => ?_
        --> J : ℕ;  x✝ : J ∈ range (T.wy d')
        --> ⊢ ∑ x ∈ range (T.wx d), ∑ a ∈ range T.k, ∑ b ∈ range T.k, ↑T.sc * (X b (T.k * x + a) * Y (T.k * J + b)) = ↑T.sc * (pv f d t * ∑ a ∈ range T.k, Y (T.k * J + a))
        rw [sum_congr rfl fun _ _ => sum_comm, sum_comm, mul_sum, mul_sum]
        --> ⊢ ∑ y ∈ range T.k, ∑ x ∈ range (T.wx d), ∑ x_1 ∈ range T.k, ↑T.sc * (X y (T.k * x + x_1) * Y (T.k * J + y)) = ∑ i ∈ range T.k, ↑T.sc * (pv f d t * Y (T.k * J + i))
        refine sum_congr rfl fun b hb => ?_
        --> b : ℕ;  hb : b ∈ range T.k
        --> ⊢ ∑ x ∈ range (T.wx d), ∑ x_1 ∈ range T.k, ↑T.sc * (X b (T.k * x + x_1) * Y (T.k * J + b)) = ↑T.sc * (pv f d t * Y (T.k * J + b))
        simp only [hX b hb, sum_chunk, sum_mul, mul_sum]
end Toom

/-- A list of polynomials: `X c l i` is limb `l` of the coefficient of `t ^ i` in polynomial `c`. -/
structure Bun where
  X : ℕ → ℕ → ℕ → ℝ
  d : ℕ → ℕ → ℕ
  L : ℕ

def Bun.v (B : Bun) (c : ℕ) (t : ℂ) : ℂ := ∑ l ∈ range B.L, pv (B.X c l) (B.d c l) t
def Bun.n (B : Bun) (c : ℕ) : ℝ := ∑ l ∈ range B.L, ∑ i ∈ range (B.d c l), |B.X c l i|
def Bun.der (B : Bun) : Bun := ⟨fun c l i => ((i + 1 : ℕ) : ℝ) * B.X c l (i + 1), fun c l => B.d c l - 1, B.L⟩
lemma Bun.norm (B : Bun) (c) {t : ℂ} (ht : ‖t‖ ≤ 1) : ‖B.v c t‖ ≤ B.n c := norm_sum_le_of_le _ fun _ _ => pv_norm _ _ ht

lemma pv_deriv (f d t) : HasDerivAt (pv f d) (pv (fun i => ((i + 1 : ℕ) : ℝ) * f (i + 1)) (d - 1) t) t := by
  refine (HasDerivAt.fun_sum fun i _ => (hasDerivAt_pow i t).const_mul (f i : ℂ)).congr_deriv ?_
  --> ⊢ ∑ i ∈ range d, ↑(f i) * (↑i * t ^ (i - 1)) = pv (fun i => ↑(i + 1) * f (i + 1)) (d - 1) t
  cases d with
  --> ⊢ ∑ i ∈ range 0, ↑(f i) * (↑i * t ^ (i - 1)) = pv (fun i => ↑(i + 1) * f (i + 1)) (0 - 1) t
  | zero => simp [pv]
  --> ⊢ ∑ i ∈ range (d + 1), ↑(f i) * (↑i * t ^ (i - 1)) = pv (fun i => ↑(i + 1) * f (i + 1)) (d + 1 - 1) t
  | succ d => simp [sum_range_succ', pv]; /-> ⊢ ∑ x ∈ range d, ↑(f (x + 1)) * ((↑x + 1) * t ^ x) = ∑ x ∈ range d, (↑x + 1) * ↑(f (x + 1)) * t ^ x -/ exact sum_congr rfl fun _ _ => by ring

lemma Bun.deriv (B : Bun) (c t) : HasDerivAt (B.v c) (B.der.v c t) t := HasDerivAt.fun_sum fun _ _ => pv_deriv _ _ _
lemma Bun.an (B : Bun) (c t) : AnalyticAt ℂ (B.v c) t := Differentiable.analyticAt (fun t => (B.deriv c t).differentiableAt) t

/-- The first `n` of the functions `f` are analytic, and within `ε` of the polynomials, on the disc of radius `θ`. -/
def Enc (θ : ℝ) (B : Bun) (n : ℕ) (ε : ℝ) (f : ℕ → ℂ → ℂ) : Prop :=
  ∀ c < n, ∀ t, ‖t‖ ≤ θ → AnalyticAt ℂ (f c) t ∧ ‖f c t - B.v c t‖ ≤ ε

lemma Bun.enc (B : Bun) (θ n) : Enc θ B n 0 B.v := fun c _ t _ => ⟨B.an c t, by simp⟩

lemma Enc.der {θ B n ε f} (h : Enc θ B n ε f) : Enc (θ - 1 / 65536) B.der n (65536 * ε) fun c => deriv (f c) := by
  intro c hc t ht
  --> c : ℕ;  hc : c < n;  t : ℂ;  ht : ‖t‖ ≤ θ - 1 / 65536
  --> ⊢ AnalyticAt ℂ ((fun c => deriv (f c)) c) t ∧ ‖(fun c => deriv (f c)) c t - B.der.v c t‖ ≤ 65536 * ε
  have m : ∀ z ∈ Metric.closedBall t (1 / 65536), ‖z‖ ≤ θ := fun z hz => by linarith [norm_le_of_mem_closedBall hz]
  have a := (h c hc t (by linarith)).1
  --> a : AnalyticAt ℂ (f c) t
  refine ⟨a.deriv, ?_⟩
  --> ⊢ ‖(fun c => deriv (f c)) c t - B.der.v c t‖ ≤ 65536 * ε
  rw [← (a.differentiableAt.hasDerivAt.fun_sub (B.deriv c t)).deriv]
  --> ⊢ ‖deriv (fun i => f c i - B.v c i) t‖ ≤ 65536 * ε
  refine (Complex.norm_deriv_le_of_forall_mem_sphere_norm_le (R := 1 / 65536) (C := ε) (by norm_num) ?_
    fun z hz => (h c hc z (m z (Metric.sphere_subset_closedBall hz))).2).trans (by linarith)
  --> ⊢ DiffContOnCl ℂ (fun z => f c z - B.v c z) (Metric.ball t (1 / 65536))
  exact DifferentiableOn.diffContOnCl_ball (fun z hz => ((h c hc z (m z hz)).1.fun_sub (B.an c z)).differentiableWithinAt) subset_rfl

/-- Picks out some of the polynomials and their first two derivatives. -/
lemma Enc.pick {θ B n ε f} (h : Enc θ B n ε f) (sel : ℕ → ℕ) (m : ℕ) (X : ℕ → ℕ → ℕ → ℝ) (d : ℕ → ℕ → ℕ) (hs : ∀ c < m, sel c / 3 < n)
    (hX : ∀ c l i, X c l i = if sel c % 3 = 0 then B.X (sel c / 3) l i else if sel c % 3 = 1 then B.der.X (sel c / 3) l i else B.der.der.X (sel c / 3) l i)
    (hd : ∀ c l, d c l = B.d (sel c / 3) l - sel c % 3) :
    Enc (θ - 1 / 32768) ⟨X, d, B.L⟩ m (4294967296 * ε) fun c => deriv^[sel c % 3] (f (sel c / 3)) := by
  intro c hc t ht
  --> c : ℕ;  hc : c < m;  t : ℂ;  ht : ‖t‖ ≤ θ - 1 / 32768
  --> ⊢ AnalyticAt ℂ ((fun c => deriv^[sel c % 3] (f (sel c / 3))) c) t ∧ ‖(fun c => deriv^[sel c % 3] (f (sel c / 3))) c t - { X := X, d := d, L := B.L }.v c t‖ ≤ 4294967296 * ε
  have h0 := h _ (hs c hc) t (by linarith)
  --> h0 : AnalyticAt ℂ (f (sel c / 3)) t ∧ ‖f (sel c / 3) t - B.v (sel c / 3) t‖ ≤ ε
  have h1 := h.der _ (hs c hc) t (by linarith)
  --> h1 : AnalyticAt ℂ ((fun c => deriv (f c)) (sel c / 3)) t ∧ ‖(fun c => deriv (f c)) (sel c / 3) t - B.der.v (sel c / 3) t‖ ≤ 65536 * ε
  have h2 := h.der.der _ (hs c hc) t (by linarith)
  --> h2 : AnalyticAt ℂ ((fun c => deriv (deriv (f c))) (sel c / 3)) t ∧ ‖(fun c => deriv (deriv (f c))) (sel c / 3) t - B.der.der.v (sel c / 3) t‖ ≤ 65536 * (65536 * ε)
  have := (norm_nonneg _).trans h0.2
  --> this : 0 ≤ ε
  simp only [Bun.v, pv, hX, hd]
  --> ⊢ AnalyticAt ℂ (deriv^[sel c % 3] (f (sel c / 3))) t ∧ ‖deriv^[sel c % 3] (f (sel c / 3)) t - ∑ l ∈ range B.L, ∑ x ∈ range (B.d (sel c / 3) l - sel c % 3), ↑(if sel c % 3 = 0 then B.X (sel c / 3) l x else if sel c % 3 = 1 then B.der.X (sel c / 3) l x else B.der.der.X (sel c / 3) l x) * t ^ x‖ ≤ 4294967296 * ε
  obtain e | e | e : sel c % 3 = 0 ∨ sel c % 3 = 1 ∨ sel c % 3 = 2 := by omega
  all_goals rw [e]
  --> ⊢ AnalyticAt ℂ (deriv^[0] (f (sel c / 3))) t ∧ ‖deriv^[0] (f (sel c / 3)) t - ∑ l ∈ range B.L, ∑ x ∈ range (B.d (sel c / 3) l - 0), ↑(if 0 = 0 then B.X (sel c / 3) l x else if 0 = 1 then B.der.X (sel c / 3) l x else B.der.der.X (sel c / 3) l x) * t ^ x‖ ≤ 4294967296 * ε
  exacts [⟨h0.1, h0.2.trans (by linarith)⟩, ⟨h1.1, h1.2.trans (by linarith)⟩, ⟨h2.1, h2.2.trans (by linarith)⟩]

/-- Output `o` is `mul` times the sum over `u < nt o` of `co o u` times polynomial `ia o u` of one list and `ib o u` of another. -/
structure Terms where
  nt : ℕ → ℕ
  (ia ib : ℕ → ℕ → ℕ)
  co : ℕ → ℕ → ℝ
  mul : ℝ

def Terms.ap (R : Terms) (f g : ℕ → ℂ → ℂ) (o : ℕ) (t : ℂ) : ℂ :=
  R.mul * ∑ u ∈ range (R.nt o), R.co o u * (f (R.ia o u) t * g (R.ib o u) t)

/-- Sums of products by Toom's method, without the pairs of limbs of level `L` and beyond. -/
theorem Enc.mul (T : Toom) (R : Terms) {θ εX εY : ℝ} {X Y : Bun} {nA nB : ℕ} {f g} (hf : Enc θ X nA εX f) (hg : Enc θ Y nB εY g)
    (nO L n : ℕ) (wX wY : ℕ → ℕ → ℕ) (EX EY P : ℕ → ℕ → ℕ → ℕ → ℝ) (raw : ℕ → ℕ → ℕ → ℝ) (nX nY : ℕ → ℕ → ℝ) (drop : ℕ → ℝ) (ε : ℝ)
    (hP : ∀ o, ∀ l < L, ∀ I e, P o l e I = ∑ u ∈ range (R.nt o), R.co o u * ∑ j ∈ range Y.L, if j ≤ l ∧ l - j < X.L then
      cv (EX (R.ia o u) (l - j) e) (wX (R.ia o u) (l - j)) (EY (R.ib o u) j e) (wY (R.ib o u) j) I else 0)
    (ok : ∀ o < nO, drop o ≤ ε ∧ ∀ u < R.nt o, R.ia o u < nA ∧ R.ib o u < nB ∧ ∀ j < Y.L, ∀ i < X.L, L ≤ j + i ∨ wX (R.ia o u) i + wY (R.ib o u) j ≤ n + 1)
    (hwX : ∀ c l, wX c l = T.wx (X.d c l) := by intros; rfl) (hwY : ∀ c l, wY c l = T.wy (Y.d c l) := by intros; rfl)
    (hEX : ∀ c l e, EX c l e = T.ex (X.X c l) (X.d c l) e := by intros; rfl) (hEY : ∀ c l e, EY c l e = T.ey (Y.X c l) (Y.d c l) e := by intros; rfl)
    (hraw : ∀ o l i, raw o l i = (∑ e ∈ range T.p, T.A e (i % T.k) * P o l e (i / T.k)) / T.sc * R.mul := by intros; rfl)
    (hnX : ∀ c l, nX c l = ∑ i ∈ range (X.d c l), |X.X c l i| := by intros; rfl) (hnY : ∀ c l, nY c l = ∑ i ∈ range (Y.d c l), |Y.X c l i| := by intros; rfl)
    (hdrop : ∀ o, drop o = |R.mul| * ∑ u ∈ range (R.nt o), |R.co o u| * (εX * ((∑ j ∈ range Y.L, nY (R.ib o u) j) + εY) + (∑ i ∈ range X.L, nX (R.ia o u) i) * εY +
      ∑ j ∈ range Y.L, ∑ i ∈ range X.L, if L ≤ j + i then nX (R.ia o u) i * nY (R.ib o u) j else 0) := by intros; rfl) (hθ : θ ≤ 1 := by norm_num) :
    Enc θ ⟨raw, fun _ _ => T.k * n, L⟩ nO ε (R.ap f g) := by
  intro o ho t ht
  --> o : ℕ;  ho : o < nO;  t : ℂ;  ht : ‖t‖ ≤ θ
  --> ⊢ AnalyticAt ℂ (R.ap f g o) t ∧ ‖R.ap f g o t - { X := raw, d := fun x x_1 => T.k * n, L := L }.v o t‖ ≤ ε
  have t1 := ht.trans hθ
  --> t1 : ‖t‖ ≤ 1
  have ok' := fun u (hu : u ∈ range _) => (ok o ho).2 u (mem_range.1 hu)
  --> ok' : ∀ u ∈ range (R.nt o), R.ia o u < nA ∧ R.ib o u < nB ∧ ∀ j < Y.L, ∀ i < X.L, L ≤ j + i ∨ wX (R.ia o u) i + wY (R.ib o u) j ≤ n + 1
  refine ⟨analyticAt_const.fun_mul (analyticAt_fun_sum _ fun u hu => analyticAt_const.fun_mul
    ((hf _ (ok' u hu).1 t ht).1.fun_mul (hg _ (ok' u hu).2.1 t ht).1)), le_trans ?_ (ok o ho).1⟩
  --> ⊢ ‖R.ap f g o t - { X := raw, d := fun x x_1 => T.k * n, L := L }.v o t‖ ≤ drop o
  have sc : (T.sc : ℂ) ≠ 0 := by simpa using T.ok.2.2.1.ne'
  let Q : ℕ → ℕ → ℕ → ℂ := fun u j i => pv (X.X (R.ia o u) i) (X.d (R.ia o u) i) t * pv (Y.X (R.ib o u) j) (Y.d (R.ib o u) j) t
  have lev : ∀ l ∈ range L, pv (raw o l) (T.k * n) t = R.mul * ∑ u ∈ range (R.nt o), R.co o u * ∑ j ∈ range Y.L, if j ≤ l ∧ l - j < X.L then Q u j (l - j) else 0 := by
    intro l hl
    --> l : ℕ;  hl : l ∈ range L
    have hl := mem_range.1 hl
    --> hl : l < L
    have : pv (raw o l) (T.k * n) t = R.mul / T.sc * T.out (fun I e => P o l e I) n t := by
      rw [Toom.out, pv, pv, mul_sum]; /-> ⊢ ∑ i ∈ range (T.k * n), ↑(raw o l i) * t ^ i = ∑ i ∈ range (T.k * n), ↑R.mul / ↑T.sc * (↑(∑ e ∈ range T.p, T.A e (i % T.k) * P o l e (i / T.k)) * t ^ i) -/ exact sum_congr rfl fun i _ => by rw [hraw]; push_cast; /-> i : ℕ;  x✝ : i ∈ range (T.k * n)  ⊢ (∑ x ∈ range T.p, ↑(T.A x (i % T.k)) * ↑(P o l x (i / T.k))) / ↑T.sc * ↑R.mul * t ^ i = ↑R.mul / ↑T.sc * ((∑ x ∈ range T.p, ↑(T.A x (i % T.k)) * ↑(P o l x (i / T.k))) * t ^ i) -/ ring
    simp only [this, hP o l hl, T.out_sum, T.out_mul, T.out_ite]
    --> ⊢ (↑R.mul / ↑T.sc * ∑ x ∈ range (R.nt o), ↑(R.co o x) * ∑ x_1 ∈ range Y.L, if x_1 ≤ l ∧ l - x_1 < X.L then T.out (fun I e => cv (EX (R.ia o x) (l - x_1) e) (wX (R.ia o x) (l - x_1)) (EY (R.ib o x) x_1 e) (wY (R.ib o x) x_1) I) n t else 0) = …
    simp only [mul_sum]
    --> ⊢ ∑ x ∈ range (R.nt o), ∑ i ∈ range Y.L, ↑R.mul / ↑T.sc * (↑(R.co o x) * if i ≤ l ∧ l - i < X.L then T.out (fun I e => cv (EX (R.ia o x) (l - i) e) (wX (R.ia o x) (l - i)) (EY (R.ib o x) i e) (wY (R.ib o x) i) I) n t else 0) = ∑ x ∈ range (R.nt o), ∑ i ∈ range Y.L, ↑R.mul * (↑(R.co o x) * if i ≤ l ∧ l - i < X.L then Q x i (l - i) else 0)
    refine sum_congr rfl fun u hu => sum_congr rfl fun j hj => ?_
    --> u : ℕ;  hu : u ∈ range (R.nt o);  j : ℕ;  hj : j ∈ range Y.L
    --> ⊢ ↑R.mul / ↑T.sc * (↑(R.co o u) * if j ≤ l ∧ l - j < X.L then T.out (fun I e => cv (EX (R.ia o u) (l - j) e) (wX (R.ia o u) (l - j)) (EY (R.ib o u) j e) (wY (R.ib o u) j) I) n t else 0) = ↑R.mul * (↑(R.co o u) * if j ≤ l ∧ l - j < X.L then Q u j (l - j) else 0)
    split_ifs with h
    --> h : j ≤ l ∧ l - j < X.L
    --> ⊢ ↑R.mul / ↑T.sc * (↑(R.co o u) * …) = ↑R.mul * (↑(R.co o u) * Q u j (l - j))
    · have := ((ok' u hu).2.2 j (mem_range.1 hj) _ h.2).resolve_left (by omega)
      --> this : wX (R.ia o u) (l - j) + wY (R.ib o u) j ≤ n + 1
      simp only [hwX, hwY, hEX, hEY] at this ⊢
      --> this : T.wx (X.d (R.ia o u) (l - j)) + T.wy (Y.d (R.ib o u) j) ≤ n + 1
      --> ⊢ ↑R.mul / ↑T.sc * (↑(R.co o u) * T.out (fun I e => cv (T.ex (X.X (R.ia o u) (l - j)) (X.d (R.ia o u) (l - j)) e) (T.wx (X.d (R.ia o u) (l - j))) (T.ey (Y.X (R.ib o u) j) (Y.d (R.ib o u) j) e) (T.wy (Y.d (R.ib o u) j)) I) n t) = …
      rw [T.out_cv _ _ this]; simp only [Q]; /-> ⊢ ↑R.mul / ↑T.sc * (↑(R.co o u) * (↑T.sc * (pv (X.X (R.ia o u) (l - j)) (X.d (R.ia o u) (l - j)) t * pv (Y.X (R.ib o u) j) (Y.d (R.ib o u) j) t))) = ↑R.mul * (↑(R.co o u) * (pv (X.X (R.ia o u) (l - j)) (X.d (R.ia o u) (l - j)) t * pv (Y.X (R.ib o u) j) (Y.d (R.ib o u) j) t)) -/ field_simp
    --> h : ¬(j ≤ l ∧ l - j < X.L)  ⊢ ↑R.mul / ↑T.sc * (↑(R.co o u) * 0) = ↑R.mul * (↑(R.co o u) * 0)
    · simp
  rw [Bun.v, sum_congr rfl lev, ← mul_sum, sum_comm, Terms.ap, ← mul_sub, ← sum_sub_distrib, hdrop]
  --> ⊢ ‖↑R.mul * ∑ x ∈ range (R.nt o), (↑(R.co o x) * (f (R.ia o x) t * g (R.ib o x) t) - ∑ x_1 ∈ range L, ↑(R.co o x) * ∑ j ∈ range Y.L, if j ≤ x_1 ∧ x_1 - j < X.L then Q x j (x_1 - j) else 0)‖ ≤ |R.mul| * ∑ u ∈ range (R.nt o), |R.co o u| * (εX * (∑ j ∈ range Y.L, nY (R.ib o u) j + εY) + (∑ i ∈ range X.L, nX (R.ia o u) i) * εY + ∑ j ∈ range Y.L, ∑ i ∈ range X.L, if L ≤ j + i then nX (R.ia o u) i * nY (R.ib o u) j else 0)
  refine (by simp) *ₙ norm_sum_le_of_le _ fun u hu => ?_
  --> u : ℕ;  hu : u ∈ range (R.nt o)
  --> ⊢ ‖↑(R.co o u) * (f (R.ia o u) t * g (R.ib o u) t) - ∑ x ∈ range L, ↑(R.co o u) * ∑ j ∈ range Y.L, if j ≤ x ∧ x - j < X.L then Q u j (x - j) else 0‖ ≤ …
  rw [← mul_sum, ← mul_sub]
  --> ⊢ ‖↑(R.co o u) * (f (R.ia o u) t * g (R.ib o u) t - ∑ i ∈ range L, ∑ j ∈ range Y.L, if j ≤ i ∧ i - j < X.L then Q u j (i - j) else 0)‖ ≤ …
  refine (by simp) *ₙ ?_
  --> ⊢ ‖f (R.ia o u) t * g (R.ib o u) t - …‖ ≤ … + …
  have a := (hf _ (ok' u hu).1 t ht).2
  --> a : ‖f (R.ia o u) t - X.v (R.ia o u) t‖ ≤ εX
  have b := (hg _ (ok' u hu).2.1 t ht).2
  --> b : ‖g (R.ib o u) t - Y.v (R.ib o u) t‖ ≤ εY
  simp only [hnX, hnY]
  --> ⊢ … ≤ εX * (∑ x ∈ range Y.L, ∑ i ∈ range (Y.d (R.ib o u) x), |Y.X (R.ib o u) x i| + εY) + (∑ x ∈ range X.L, ∑ i ∈ range (X.d (R.ia o u) x), |X.X (R.ia o u) x i|) * εY + ∑ x ∈ range Y.L, ∑ x_1 ∈ range X.L, if L ≤ x + x_1 then (∑ i ∈ range (X.d (R.ia o u) x_1), |X.X (R.ia o u) x_1 i|) * ∑ i ∈ range (Y.d (R.ib o u) x), |Y.X (R.ib o u) x i| else 0
  have c : ‖∑ j ∈ range Y.L, ∑ i ∈ range X.L, if L ≤ j + i then Q u j i else 0‖ ≤ ∑ j ∈ range Y.L, ∑ i ∈ range X.L, if L ≤ j + i then nX (R.ia o u) i * nY (R.ib o u) j else 0 :=
    norm_sum_le_of_le _ fun j _ => norm_sum_le_of_le _ fun i _ => by
      --> j : ℕ;  x✝¹ : j ∈ range Y.L;  i : ℕ;  x✝ : i ∈ range X.L
      --> ⊢ ‖if L ≤ j + i then Q u j i else 0‖ ≤ if L ≤ j + i then nX (R.ia o u) i * nY (R.ib o u) j else 0
      split_ifs
      --> h✝ : L ≤ j + i  ⊢ ‖Q u j i‖ ≤ nX (R.ia o u) i * nY (R.ib o u) j
      · rw [hnX, hnY]; /-> ⊢ ‖Q u j i‖ ≤ (∑ i_1 ∈ range (X.d (R.ia o u) i), |X.X (R.ia o u) i i_1|) * ∑ i ∈ range (Y.d (R.ib o u) j), |Y.X (R.ib o u) j i| -/ exact pv_norm _ _ t1 *ₙ pv_norm _ _ t1
      --> h✝ : ¬L ≤ j + i  ⊢ ‖0‖ ≤ 0
      · simp
  simp only [hnX, hnY] at c
  --> c : … ≤ ∑ x ∈ range Y.L, ∑ x_1 ∈ range X.L, if L ≤ x + x_1 then (∑ i ∈ range (X.d (R.ia o u) x_1), |X.X (R.ia o u) x_1 i|) * ∑ i ∈ range (Y.d (R.ib o u) x), |Y.X (R.ib o u) x i| else 0
  refine nle (a *ₙ (Y.norm (R.ib o u) t1 +ₙ b) +ₙ X.norm (R.ia o u) t1 *ₙ b +ₙ c) ?_ le_rfl
  --> ⊢ (f (R.ia o u) t * g (R.ib o u) t - …) = (f (R.ia o u) t - X.v (R.ia o u) t) * (Y.v (R.ib o u) t + (g (R.ib o u) t - Y.v (R.ib o u) t)) + X.v (R.ia o u) t * (g (R.ib o u) t - Y.v (R.ib o u) t) + ∑ j ∈ range Y.L, ∑ i ∈ range X.L, if L ≤ j + i then Q u j i else 0
  have : X.v (R.ia o u) t * Y.v (R.ib o u) t = (∑ l ∈ range L, ∑ j ∈ range Y.L, if j ≤ l ∧ l - j < X.L then Q u j (l - j) else 0) +
      ∑ j ∈ range Y.L, ∑ i ∈ range X.L, if L ≤ j + i then Q u j i else 0 := by
    rw [sum_comm, ← sum_add_distrib, Bun.v, Bun.v, mul_sum]
    --> ⊢ ∑ i ∈ range Y.L, (∑ l ∈ range X.L, pv (X.X (R.ia o u) l) (X.d (R.ia o u) l) t) * pv (Y.X (R.ib o u) i) (Y.d (R.ib o u) i) t = ∑ x ∈ range Y.L, ((∑ x_1 ∈ range L, if x ≤ x_1 ∧ x_1 - x < X.L then Q u x (x_1 - x) else 0) + ∑ i ∈ range X.L, if L ≤ x + i then Q u x i else 0)
    refine sum_congr rfl fun j _ => ?_
    --> j : ℕ;  x✝ : j ∈ range Y.L
    --> ⊢ … * pv (Y.X (R.ib o u) j) (Y.d (R.ib o u) j) t = (∑ x ∈ range L, if j ≤ x ∧ x - j < X.L then Q u j (x - j) else 0) + ∑ i ∈ range X.L, if L ≤ j + i then Q u j i else 0
    rw [sum_mul, ← sum_filter, ← sum_filter, ← sum_filter_not_add_sum_filter _ (L ≤ j + ·)]
    --> ⊢ ∑ x ∈ range X.L with ¬L ≤ j + x, pv (X.X (R.ia o u) x) (X.d (R.ia o u) x) t * … + ∑ x ∈ range X.L with L ≤ j + x, pv (X.X (R.ia o u) x) (X.d (R.ia o u) x) t * pv (Y.X (R.ib o u) j) (Y.d (R.ib o u) j) t = ∑ a ∈ range L with j ≤ a ∧ a - j < X.L, Q u j (a - j) + ∑ a ∈ range X.L with L ≤ j + a, Q u j a
    congr 1
    --> ⊢ ∑ x ∈ range X.L with ¬L ≤ j + x, pv (X.X (R.ia o u) x) (X.d (R.ia o u) x) t * pv (Y.X (R.ib o u) j) (Y.d (R.ib o u) j) t = ∑ a ∈ range L with j ≤ a ∧ a - j < X.L, Q u j (a - j)
    refine sum_nbij' (· + j) (· - j) ?_ ?_ ?_ ?_ (fun _ _ => by simp [Q]) <;> simp only [mem_filter, mem_range] <;> omega
  linear_combination this

/-- Carrying. The carries `C` may be any numbers at all. -/
theorem Enc.carry {θ ε : ℝ} {raw : ℕ → ℕ → ℕ → ℝ} {n L nO : ℕ} {f} (h : Enc θ ⟨raw, fun _ _ => n, L⟩ nO ε f)
    (C S : ℕ → ℕ → ℕ → ℝ) (d : ℕ → ℕ → ℕ) (cut : ℕ → ℝ) (η : ℝ)
    (ok : 0 < L ∧ ∀ o < nO, ε + cut o ≤ η ∧ ∀ l < L, d o l ≤ n ∧ ∀ i < n - d o l, S o l (d o l + i) = 0)
    (hS : ∀ o l i, S o l i = if l = 0 then C o l i else raw o (l - 1) i - C o (l - 1) i + C o l i := by intros; rfl)
    (hcut : ∀ o, cut o = ∑ i ∈ range n, |raw o (L - 1) i - C o (L - 1) i| := by intros; rfl) (hθ : θ ≤ 1 := by norm_num) : Enc θ ⟨S, d, L⟩ nO η f := by
  refine fun o ho t ht => ⟨(h o ho t ht).1, ?_⟩
  --> o : ℕ;  ho : o < nO;  t : ℂ;  ht : ‖t‖ ≤ θ  ⊢ ‖f o t - { X := S, d := d, L := L }.v o t‖ ≤ η
  refine nle ((h o ho t ht).2 +ₙ (hcut o ▸ pv_norm _ _ (ht.trans hθ))) ?_ (ok.2 o ho).1
  --> ⊢ … = f o t - { X := raw, d := fun x x_1 => n, L := L }.v o t + pv (fun i => raw o (L - 1) i - C o (L - 1) i) n t
  simp only [Bun.v]
  --> ⊢ f o t - ∑ x ∈ range L, pv (S o x) (d o x) t = f o t - ∑ x ∈ range L, pv (raw o x) n t + …
  rw [sum_congr rfl fun l hl => pv_supp ((ok.2 o ho).2 l (mem_range.1 hl)) t, pv_sub]
  --> ⊢ f o t - ∑ l ∈ range L, pv (S o l) n t = … + (pv (raw o (L - 1)) n t - pv (C o (L - 1)) n t)
  have : ∀ K, ∑ l ∈ range (K + 1), pv (S o l) n t = ∑ l ∈ range K, pv (raw o l) n t + pv (C o K) n t := by
    intro K; induction K with
    --> ⊢ ∑ l ∈ range (0 + 1), pv (S o l) n t = ∑ l ∈ range 0, pv (raw o l) n t + pv (C o 0) n t
    | zero => simp [pv, hS]
    | succ K ih =>
      --> K : ℕ;  ih : ∑ l ∈ range (K + 1), pv (S o l) n t = ∑ l ∈ range K, pv (raw o l) n t + pv (C o K) n t
      --> ⊢ ∑ l ∈ range (K + 1 + 1), pv (S o l) n t = ∑ l ∈ range (K + 1), pv (raw o l) n t + pv (C o (K + 1)) n t
      rw [sum_range_succ, ih, sum_range_succ, funext (hS o (K + 1))]
      --> ⊢ ∑ l ∈ range K, pv (raw o l) n t + pv (C o K) n t + pv (fun x => if K + 1 = 0 then C o (K + 1) x else raw o (K + 1 - 1) x - C o (K + 1 - 1) x + C o (K + 1) x) n t = ∑ x ∈ range K, pv (raw o x) n t + pv (raw o K) n t + pv (C o (K + 1)) n t
      simp [pv_add, pv_sub]; /-> ⊢ … + (pv (raw o K) n t - pv (C o K) n t + pv (C o (K + 1)) n t) = ∑ l ∈ range K, pv (raw o l) n t + pv (raw o K) n t + pv (C o (K + 1)) n t -/ ring
  obtain ⟨K, rfl⟩ := Nat.exists_eq_succ_of_ne_zero ok.1.ne'
  --> K : ℕ;  h : Enc θ { X := raw, d := fun x x_1 => n, L := K.succ } nO ε f
  --> ok : 0 < K.succ ∧ ∀ o < nO, ε + cut o ≤ η ∧ ∀ l < K.succ, d o l ≤ n ∧ ∀ i < n - d o l, S o l (d o l + i) = 0
  --> hcut : ∀ (o : ℕ), cut o = ∑ i ∈ range n, |raw o (K.succ - 1) i - C o (K.succ - 1) i|
  --> ⊢ f o t - ∑ l ∈ range K.succ, pv (S o l) n t = f o t - ∑ x ∈ range K.succ, pv (raw o x) n t + (pv (raw o (K.succ - 1)) n t - pv (C o (K.succ - 1)) n t)
  rw [this, sum_range_succ]; simp; /-> ⊢ f o t - (∑ l ∈ range K, pv (raw o l) n t + pv (C o K) n t) = f o t - (∑ l ∈ range K, pv (raw o l) n t + pv (raw o K) n t) + (pv (raw o K) n t - pv (C o K) n t) -/ ring

/-! ## The backward recurrence -/

def Rel (P : Par) (a b : ℕ) (γ : ℝ) (M : ℕ → ℕ → ℂ) : Prop :=
  ∀ ε s, P.Good b ε s → P.Good a (γ * ε) fun c => ∑ u ∈ range 12, M c u * s u

lemma Par.Good.congr {P : Par} (ok : P.OK) {m ε η s s'} (h : P.Good m ε s) (l : ε = η) (e : ∀ c < 12, s c = s' c) : P.Good m η s' := by
  simpa [l] using h.round ok (η := 0) (s' := s') fun c hc => by simp [e c hc]

lemma Par.Good.smul {P : Par} {m ε s} (a : ℂ) (h : P.Good m ε s) : P.Good m (‖a‖ * ε) fun c => a * s c := by
  unfold Par.Good at h ⊢
  split_ifs at h ⊢ <;> refine ⟨(h.1.lin h.1 a 0).congr 0 (by simp) fun x => ?_, (h.2.lin h.2 a 0).congr 0 (by simp) fun x => ?_⟩ <;>
    (try simp only [Par.rs, Par.qs]) <;> and_intros <;> ring

/-- Each node of one level of the product tree is the transfer matrix of `span` slots. -/
def Tree (P : ℂ → Par) (pos : ℕ → ℕ) (span count : ℕ) (T : ℕ → ℕ → ℕ → ℕ → ℝ) (d : ℕ → ℕ → ℕ → ℕ) (γ : ℕ → ℝ) : Prop :=
  ∀ t, ‖t‖ ≤ 1 → (P t).OK ∧ ∀ j < count, Rel (P t) (pos (j * span)) (pos ((j + 1) * span)) (γ j) fun c u => pv (T j c u) (d j c u) t

lemma pv_div (f : ℕ → ℝ) (g : ℝ) (n t) : pv (fun i => f i / g) n t = (g : ℂ)⁻¹ * pv f n t := by
  simp only [pv, mul_sum]; /-> ⊢ ∑ x ∈ range n, ↑(f x / g) * t ^ x = ∑ i ∈ range n, (↑g)⁻¹ * (↑(f i) * t ^ i) -/ exact sum_congr rfl fun _ _ => by push_cast; /-> x✝ : x✝¹ ∈ range n  ⊢ ↑(f x✝¹) / ↑g * t ^ x✝¹ = (↑g)⁻¹ * (↑(f x✝¹) * t ^ x✝¹) -/ ring

lemma Tree.merge {P pos span count T d γ} (h : Tree P pos span count T d γ) {span' count' : ℕ} {T' : ℕ → ℕ → ℕ → ℕ → ℝ} {d' : ℕ → ℕ → ℕ → ℕ} {γ' g : ℕ → ℝ}
    (hs : span' = 2 * span ∧ count = 2 * count') (hγ : ∀ j, γ' j = γ (2 * j) * γ (2 * j + 1) / |g j|)
    (e : ∀ t, ∀ j < count', ∀ c < 12, ∀ u < 12, pv (T' j c u) (d' j c u) t =
      (g j : ℂ)⁻¹ * ∑ v ∈ range 12, pv (T (2 * j) c v) (d (2 * j) c v) t * pv (T (2 * j + 1) v u) (d (2 * j + 1) v u) t) : Tree P pos span' count' T' d' γ' := by
  intro t ht
  --> t : ℂ;  ht : ‖t‖ ≤ 1
  --> ⊢ (P t).OK ∧ ∀ j < count', Rel (P t) (pos (j * span')) (pos ((j + 1) * span')) (γ' j) fun c u => pv (T' j c u) (d' j c u) t
  obtain ⟨o, h⟩ := h t ht
  --> o : (P t).OK
  --> h : ∀ j < count, Rel (P t) (pos (j * span)) (pos ((j + 1) * span)) (γ j) fun c u => pv (T j c u) (d j c u) t
  obtain ⟨rfl, rfl⟩ := hs
  --> h✝ : Tree P pos span (2 * count') T d γ
  --> h : ∀ j < 2 * count', Rel (P t) (pos (j * span)) (pos ((j + 1) * span)) (γ j) fun c u => pv (T j c u) (d j c u) t
  --> ⊢ (P t).OK ∧ ∀ j < count', Rel (P t) (pos (j * (2 * span))) (pos ((j + 1) * (2 * span))) (γ' j) …
  refine ⟨o, fun j hj ε s hs => ?_⟩
  --> j : ℕ;  hj : j < count';  ε : ℝ;  s : ℕ → ℂ;  hs : (P t).Good (pos ((j + 1) * (2 * span))) ε s
  --> ⊢ (P t).Good (pos (j * (2 * span))) (γ' j * ε) fun c => ∑ u ∈ range 12, (fun c u => pv (T' j c u) (d' j c u) t) c u * s u
  rw [show (j + 1) * (2 * span) = (2 * j + 1 + 1) * span by ring] at hs
  --> hs : (P t).Good (pos ((2 * j + 1 + 1) * span)) ε s
  rw [show j * (2 * span) = 2 * j * span by ring]
  --> ⊢ (P t).Good (pos (2 * j * span)) (γ' j * ε) …
  refine (Par.Good.smul (g j : ℂ)⁻¹ (h (2 * j) (by omega) _ _ (h (2 * j + 1) (by omega) _ _ hs))).congr o (by simp [hγ]; ring) fun c hc => ?_
  --> c : ℕ;  hc : c < 12
  --> ⊢ (↑(g j))⁻¹ * ∑ u ∈ range 12, (fun c u => pv (T (2 * j) c u) (d (2 * j) c u) t) c u * ∑ u_1 ∈ range 12, (fun c u => pv (T (2 * j + 1) c u) (d (2 * j + 1) c u) t) u u_1 * s u_1 = …
  simp only [mul_sum]
  --> ⊢ ∑ x ∈ range 12, ∑ i ∈ range 12, (↑(g j))⁻¹ * (pv (T (2 * j) c x) (d (2 * j) c x) t * (pv (T (2 * j + 1) x i) (d (2 * j + 1) x i) t * s i)) = ∑ x ∈ range 12, pv (T' j c x) (d' j c x) t * s x
  rw [sum_comm]
  --> ⊢ ∑ y ∈ range 12, ∑ x ∈ range 12, (↑(g j))⁻¹ * (… * (pv (T (2 * j + 1) x y) (d (2 * j + 1) x y) t * s y)) = …
  refine sum_congr rfl fun u hu => ?_
  --> u : ℕ;  hu : u ∈ range 12
  --> ⊢ ∑ x ∈ range 12, (↑(g j))⁻¹ * (… * (pv (T (2 * j + 1) x u) (d (2 * j + 1) x u) t * s u)) = pv (T' j c u) (d' j c u) t * s u
  rw [e t j hj c hc u (mem_range.1 hu), mul_sum, sum_mul]
  --> ⊢ … = ∑ i ∈ range 12, (↑(g j))⁻¹ * (pv (T (2 * j) c i) (d (2 * j) c i) t * pv (T (2 * j + 1) i u) (d (2 * j + 1) i u) t) * s u
  exact sum_congr rfl fun v hv => by ring

theorem Tree.up {P pos span count T d γ} (h : Tree P pos span count T d γ) (span' count' n : ℕ) (T' : ℕ → ℕ → ℕ → ℕ → ℝ) (d' : ℕ → ℕ → ℕ → ℕ) (γ' g : ℕ → ℝ)
    (ok : ∀ j < count', ∀ c < 12, ∀ u < 12, (d' j c u ≤ n ∧ ∀ i < n - d' j c u, T' j c u (d' j c u + i) = 0) ∧ ∀ v < 12, d (2 * j) c v + d (2 * j + 1) v u ≤ n + 1)
    (hs : span' = 2 * span ∧ count = 2 * count' := by norm_num)
    (hT : ∀ j c u i, T' j c u i = (∑ v ∈ range 12, cv (T (2 * j) c v) (d (2 * j) c v) (T (2 * j + 1) v u) (d (2 * j + 1) v u) i) / g j := by intros; rfl)
    (hγ : ∀ j, γ' j = γ (2 * j) * γ (2 * j + 1) / |g j| := by intros; rfl) : Tree P pos span' count' T' d' γ' := by
  refine h.merge hs hγ fun t j hj c hc u hu => ?_
  --> t : ℂ;  j : ℕ;  hj : j < count';  c : ℕ;  hc : c < 12;  u : ℕ;  hu : u < 12
  --> ⊢ pv (T' j c u) (d' j c u) t = (↑(g j))⁻¹ * ∑ v ∈ range 12, pv (T (2 * j) c v) (d (2 * j) c v) t * pv (T (2 * j + 1) v u) (d (2 * j + 1) v u) t
  obtain ⟨a, b⟩ := ok j hj c hc u hu
  --> a : d' j c u ≤ n ∧ ∀ i < n - d' j c u, T' j c u (d' j c u + i) = 0
  --> b : ∀ v < 12, d (2 * j) c v + d (2 * j + 1) v u ≤ n + 1
  rw [pv_supp a, funext (hT j c u), pv_div, pv_sum]
  --> ⊢ (↑(g j))⁻¹ * ∑ u_1 ∈ range 12, pv (cv (T (2 * j) c u_1) (d (2 * j) c u_1) (T (2 * j + 1) u_1 u) (d (2 * j + 1) u_1 u)) n t = …
  exact congrArg _ (sum_congr rfl fun v hv => pv_cv _ _ (.inr (.inr (b v (mem_range.1 hv)))) t)

/-- The same by Toom's method. -/
theorem Tree.upToom {P pos span count T d γ} (h : Tree P pos span count T d γ) (M : Toom) (Q : ℕ → ℕ → ℕ → ℕ → ℕ → ℝ)
    (span' count' n : ℕ) (T' : ℕ → ℕ → ℕ → ℕ → ℝ) (d' : ℕ → ℕ → ℕ → ℕ) (γ' g : ℕ → ℝ)
    (ok : ∀ j < count', ∀ c < 12, ∀ u < 12, (d' j c u ≤ M.k * n ∧ ∀ i < M.k * n - d' j c u, T' j c u (d' j c u + i) = 0) ∧
      ∀ v < 12, M.wx (d (2 * j) c v) + M.wy (d (2 * j + 1) v u) ≤ n + 1)
    (hs : span' = 2 * span ∧ count = 2 * count' := by norm_num)
    (hQ : ∀ j c u e i, Q j c u e i = ∑ v ∈ range 12, cv (M.ex (T (2 * j) c v) (d (2 * j) c v) e) (M.wx (d (2 * j) c v))
      (M.ey (T (2 * j + 1) v u) (d (2 * j + 1) v u) e) (M.wy (d (2 * j + 1) v u)) i := by intros; rfl)
    (hT : ∀ j c u i, T' j c u i = (∑ e ∈ range M.p, M.A e (i % M.k) * Q j c u e (i / M.k)) / M.sc / g j := by intros; rfl)
    (hγ : ∀ j, γ' j = γ (2 * j) * γ (2 * j + 1) / |g j| := by intros; rfl) : Tree P pos span' count' T' d' γ' := by
  refine h.merge hs hγ fun t j hj c hc u hu => ?_
  --> t : ℂ;  j : ℕ;  hj : j < count';  c : ℕ;  hc : c < 12;  u : ℕ;  hu : u < 12
  --> ⊢ pv (T' j c u) (d' j c u) t = (↑(g j))⁻¹ * ∑ v ∈ range 12, pv (T (2 * j) c v) (d (2 * j) c v) t * pv (T (2 * j + 1) v u) (d (2 * j + 1) v u) t
  obtain ⟨a, b⟩ := ok j hj c hc u hu
  --> a : d' j c u ≤ M.k * n ∧ ∀ i < M.k * n - d' j c u, T' j c u (d' j c u + i) = 0
  --> b : ∀ v < 12, M.wx (d (2 * j) c v) + M.wy (d (2 * j + 1) v u) ≤ n + 1
  rw [pv_supp a, funext (hT j c u), pv_div, pv_div]
  --> ⊢ (↑(g j))⁻¹ * ((↑M.sc)⁻¹ * pv (fun x => ∑ e ∈ range M.p, M.A e (x % M.k) * Q j c u e (x / M.k)) (M.k * n) t) = …
  refine congrArg _ ((inv_mul_eq_iff_eq_mul₀ (Complex.ofReal_ne_zero.2 M.ok.2.2.1.ne')).2 ?_)
  --> ⊢ … = ↑M.sc * …
  change M.out (fun I e => Q j c u e I) n t = _
  --> ⊢ M.out (fun I e => Q j c u e I) n t = …
  simp only [hQ, M.out_sum, mul_sum]
  --> ⊢ ∑ u_1 ∈ range 12, M.out (fun I e => cv (M.ex (T (2 * j) c u_1) (d (2 * j) c u_1) e) (M.wx (d (2 * j) c u_1)) (M.ey (T (2 * j + 1) u_1 u) (d (2 * j + 1) u_1 u) e) (M.wy (d (2 * j + 1) u_1 u)) I) n t = ∑ i ∈ range 12, ↑M.sc * (pv (T (2 * j) c i) (d (2 * j) c i) t * pv (T (2 * j + 1) i u) (d (2 * j + 1) i u) t)
  exact sum_congr rfl fun v hv => M.out_cv _ _ (b v (mem_range.1 hv)) t

/-- Both solutions, once all the modes from `m` up are in. -/
def St (P : ℂ → Par) (m : ℕ) (ε : ℝ) (B : Bun) : Prop :=
  ∀ t, ‖t‖ ≤ 1 → ∀ z < 2, (P t).Good m ε fun c => B.v (12 * z + c) t

theorem Tree.start {P pos span count T d γ} (h : Tree P pos span count T d γ) (m : ℕ) (S : ℕ → ℕ → ℕ → ℝ) (e : ℕ → ℕ → ℕ)
    (hS : ∀ c l i, S c l i = ((if c = 0 ∨ c = 13 then 1 else 0 : ℕ) : ℝ) := by intros; rfl) (he : ∀ c l, e c l = 1 := by intros; rfl) : St P m 10000 ⟨S, e, 1⟩ := by
  intro t ht z _
  --> t : ℂ;  ht : ‖t‖ ≤ 1;  z : ℕ;  a✝ : z < 2
  --> ⊢ (P t).Good m 10000 fun c => { X := S, d := e, L := 1 }.v (12 * z + c) t
  refine ((Par.good_zero m).round (h t ht).1 (η := 1) fun c _ => ?_).congr (h t ht).1 (by norm_num) fun _ _ => rfl
  --> c : ℕ;  x✝ : c < 12  ⊢ ‖0 - { X := S, d := e, L := 1 }.v (12 * z + c) t‖ ≤ 1
  simp only [Bun.v, pv, hS, he]; /-> ⊢ ‖0 - ∑ l ∈ range 1, ∑ x ∈ range 1, ↑↑(if 12 * z + c = 0 ∨ 12 * z + c = 13 then 1 else 0) * t ^ x‖ ≤ 1 -/ split_ifs <;> simp

theorem Tree.next {P pos span count T d γ} (h : Tree P pos span count T d γ) (j : ℕ) {ε η mul : ℝ} {B B' : Bun}
    (s : St P (pos ((j + 1) * span)) ε B) (X : ℕ → ℕ → ℕ → ℝ) (dX : ℕ → ℕ → ℕ) (hi : ℕ → ℕ → ℝ) {nt : ℕ → ℕ} {ia ib : ℕ → ℕ → ℕ} {co : ℕ → ℕ → ℝ}
    (e : Enc 1 B' 24 η (Terms.ap ⟨nt, ia, ib, co, mul⟩ (Bun.v ⟨X, dX, 2⟩) B.v)) (ε' : ℝ) (hj : j < count := by norm_num)
    (hX : ∀ c l i, X c l i = if l = 0 then hi c i else T j (c / 12) (c % 12) i - hi c i := by intros; rfl)
    (hd : ∀ c l, dX c l = d j (c / 12) (c % 12) := by intros; rfl)
    (hR : ∀ o u, nt o = 12 ∧ ia o u = 12 * (o % 12) + u ∧ ib o u = 12 * (o / 12) + u ∧ co o u = 1 := by intros; exact ⟨rfl, rfl, rfl, rfl⟩)
    (hε : ε' = |mul| * (γ j * ε) + 10000 * η := by rfl) : St P (pos (j * span)) ε' B' := by
  intro t ht z hz
  --> t : ℂ;  ht : ‖t‖ ≤ 1;  z : ℕ;  hz : z < 2
  --> ⊢ (P t).Good (pos (j * span)) ε' fun c => B'.v (12 * z + c) t
  rw [hε, ← Real.norm_eq_abs, ← Complex.norm_real]
  --> ⊢ (P t).Good (pos (j * span)) (‖↑mul‖ * (γ j * ε) + 10000 * η) fun c => B'.v (12 * z + c) t
  refine (((h t ht).2 j hj _ _ (s t ht z hz)).smul mul).round (h t ht).1 fun c hc => nle (e (12 * z + c) (by omega) t ht).2 ?_ le_rfl
  --> c : ℕ;  hc : c < 12
  --> ⊢ ↑mul * ∑ u ∈ range 12, (fun c u => pv (T j c u) (d j c u) t) c u * B.v (12 * z + u) t - B'.v (12 * z + c) t = { nt := nt, ia := ia, ib := ib, co := co, mul := mul }.ap { X := X, d := dX, L := 2 }.v B.v (12 * z + c) t - B'.v (12 * z + c) t
  congr 1
  --> ⊢ ↑mul * ∑ u ∈ range 12, (fun c u => pv (T j c u) (d j c u) t) c u * B.v (12 * z + u) t = { nt := nt, ia := ia, ib := ib, co := co, mul := mul }.ap { X := X, d := dX, L := 2 }.v B.v (12 * z + c) t
  simp only [Terms.ap, hR, (hR _ 0).1, Complex.ofReal_one, one_mul]
  --> ⊢ ↑mul * ∑ x ∈ range 12, pv (T j c x) (d j c x) t * B.v (12 * z + x) t = ↑mul * ∑ x ∈ range 12, { X := X, d := dX, L := 2 }.v (12 * ((12 * z + c) % 12) + x) t * B.v (12 * ((12 * z + c) / 12) + x) t
  congr 1
  --> ⊢ ∑ x ∈ range 12, pv (T j c x) (d j c x) t * B.v (12 * z + x) t = ∑ x ∈ range 12, { X := X, d := dX, L := 2 }.v (12 * ((12 * z + c) % 12) + x) t * B.v (12 * ((12 * z + c) / 12) + x) t
  refine sum_congr rfl fun u hu => ?_
  --> u : ℕ;  hu : u ∈ range 12
  --> ⊢ pv (T j c u) (d j c u) t * B.v (12 * z + u) t = { X := X, d := dX, L := 2 }.v (12 * ((12 * z + c) % 12) + u) t * B.v (12 * ((12 * z + c) / 12) + u) t
  have hu := mem_range.1 hu
  --> hu : u < 12
  rw [show (12 * z + c) % 12 = c by omega, show (12 * z + c) / 12 = z by omega]
  --> ⊢ … = { X := X, d := dX, L := 2 }.v (12 * c + u) t * B.v (12 * z + u) t
  congr 1
  --> ⊢ pv (T j c u) (d j c u) t = { X := X, d := dX, L := 2 }.v (12 * c + u) t
  simp only [Bun.v, sum_range_succ, sum_range_zero, hd, zero_add, ← pv_add, hX, show (12 * c + u) % 12 = u by omega, show (12 * c + u) / 12 = c by omega]
  --> ⊢ pv (T j c u) (d j c u) t = pv (fun i => (if True then hi (12 * c + u) i else T j c u i - hi (12 * c + u) i) + if 1 = 0 then hi (12 * c + u) i else T j c u i - hi (12 * c + u) i) (d j c u) t
  simp

/-! ## The supersolution -/

lemma pv_real (f d) (u : ℝ) : pv f d u = ((∑ i ∈ range d, f i * u ^ i : ℝ) : ℂ) := by simp [pv]

lemma pv_near (f : ℕ → ℝ) (d : ℕ) {t : ℂ} (ht : ‖t‖ ≤ 1) : ‖pv f (d + 1) t - f 0‖ ≤ ∑ i ∈ range d, |f (i + 1)| :=
  nle (pv_norm (fun i => f (i + 1)) d ht *ₙ ht) (by simp [pv, sum_range_succ', sum_mul, pow_succ, mul_assoc]) (by simp)

lemma pr_near (f : ℕ → ℝ) (d : ℕ) {u : ℝ} (ht : |u| ≤ 1) : |∑ i ∈ range (d + 1), f i * u ^ i - f 0| ≤ ∑ i ∈ range d, |f (i + 1)| := by
  have := pv_near f d (t := u) (by simpa)
  --> this : ‖pv f (d + 1) ↑u - ↑(f 0)‖ ≤ ∑ i ∈ range d, |f (i + 1)|
  rwa [pv_real, ← Complex.ofReal_sub, Complex.norm_real] at this

theorem super_of {V : ℝ → ℝ} {top Y : ℝ} (J G : ℕ) (vc pc res : ℕ → ℝ) (sh : ℕ → ℕ → ℝ)
    (hV : ∀ x, V x - top = ∑ i ∈ range 5, vc i * (1 - Real.sin x) ^ i)
    (ok : 0 < G ∧ ∑ i ∈ range (J + 4), |res (i + 1)| ≤ res 0 ∧ ∀ g < G + 1, 1 + ∑ k ∈ range J, |sh g (k + 1)| ≤ sh g 0 ∧ 2 * sh g 0 ≤ Y)
    (hres : ∀ i, res i = cv vc 5 pc (J + 1) i + (if i < J + 1 then ((i * i : ℕ) : ℝ) * pc i else 0) -
      (if i < J then (((i + 1) * (2 * i + 1) : ℕ) : ℝ) * pc (i + 1) else 0) := by intros; rfl)
    (hsh : ∀ g k, sh g k = ∑ j ∈ range (J + 1), pc j * (j.choose k : ℝ) * (g : ℝ) ^ (j - k) / (G : ℝ) ^ j := by intros; rfl) :
    Nonempty (Super V top Y) := by
  have hu : ∀ x ∈ Set.Icc 0 π, 0 ≤ 1 - Real.sin x ∧ 1 - Real.sin x ≤ 1 := fun x hx =>
    ⟨by linarith [Real.sin_le_one x], by linarith [Real.sin_nonneg_of_mem_Icc hx]⟩
  have bd : ∀ u : ℝ, 0 ≤ u ∧ u ≤ 1 → 1 ≤ ∑ j ∈ range (J + 1), pc j * u ^ j ∧ ∑ j ∈ range (J + 1), pc j * u ^ j ≤ Y := by
    rintro u ⟨u0, u1⟩
    --> u : ℝ;  u0 : 0 ≤ u;  u1 : u ≤ 1
    have G0 : (0 : ℝ) < G := by simpa using ok.1
    obtain ⟨g, v, hg, hv, rfl⟩ : ∃ (g : ℕ) (v : ℝ), g < G + 1 ∧ |v| ≤ 1 ∧ u = (v + g) / G :=
      ⟨⌊u * G⌋₊, u * G - ⌊u * G⌋₊, Nat.lt_succ_of_le (Nat.floor_le_of_le (by nlinarith)), Nat.abs_sub_floor_le (by positivity), by field_simp; /-> ⊢ u * ↑G = u * ↑G - ↑⌊u * ↑G⌋₊ + ↑⌊u * ↑G⌋₊ -/ ring⟩
    --> ⊢ 1 ≤ ∑ j ∈ range (J + 1), pc j * ((v + ↑g) / ↑G) ^ j ∧ ∑ j ∈ range (J + 1), pc j * ((v + ↑g) / ↑G) ^ j ≤ Y
    have : ∑ j ∈ range (J + 1), pc j * ((v + g) / G) ^ j = ∑ k ∈ range (J + 1), sh g k * v ^ k := by
      simp only [hsh, sum_mul]
      --> ⊢ … = ∑ x ∈ range (J + 1), ∑ i ∈ range (J + 1), pc i * ↑(i.choose x) * ↑g ^ (i - x) / ↑G ^ i * v ^ x
      rw [sum_comm]
      --> ⊢ … = ∑ y ∈ range (J + 1), ∑ x ∈ range (J + 1), pc y * ↑(y.choose x) * ↑g ^ (y - x) / ↑G ^ y * v ^ x
      refine sum_congr rfl fun j hj => ?_
      --> j : ℕ;  hj : j ∈ range (J + 1)
      --> ⊢ pc j * ((v + ↑g) / ↑G) ^ j = ∑ x ∈ range (J + 1), pc j * ↑(j.choose x) * ↑g ^ (j - x) / ↑G ^ j * v ^ x
      rw [div_pow, add_pow, sum_subset (range_subset_range.2 (mem_range.1 hj)) fun k _ hk => by simp [Nat.choose_eq_zero_of_lt (show j < k by simpa using hk)], sum_div, mul_sum]
      --> ⊢ ∑ i ∈ range (J + 1), pc j * (v ^ i * ↑g ^ (j - i) * ↑(j.choose i) / ↑G ^ j) = …
      exact sum_congr rfl fun _ _ => by ring
    have b := abs_le.1 (pr_near (sh g) J hv)
    --> b : -∑ i ∈ range J, |sh g (i + 1)| ≤ ∑ i ∈ range (J + 1), sh g i * v ^ i - sh g 0 ∧ ∑ i ∈ range (J + 1), sh g i * v ^ i - sh g 0 ≤ ∑ i ∈ range J, |sh g (i + 1)|
    have c := ok.2.2 g hg
    --> c : 1 + ∑ k ∈ range J, |sh g (k + 1)| ≤ sh g 0 ∧ 2 * sh g 0 ≤ Y
    rw [this]; /-> ⊢ 1 ≤ ∑ k ∈ range (J + 1), sh g k * v ^ k ∧ ∑ k ∈ range (J + 1), sh g k * v ^ k ≤ Y -/ constructor <;> linarith [b.1, b.2, c.1, c.2]
  have du := fun x => (Real.hasDerivAt_sin x).const_sub 1
  --> du : ∀ (x : ℝ), HasDerivAt (fun x => 1 - Real.sin x) (-Real.cos x) x
  refine ⟨⟨fun x : ℝ => ∑ j ∈ range (J + 1), pc j * (1 - Real.sin x) ^ j,
    fun x => ∑ j ∈ range (J + 1), pc j * (j * (1 - Real.sin x) ^ (j - 1) * -Real.cos x),
    fun x => ∑ j ∈ range (J + 1), pc j * (j * (2 * j - 1) * (1 - Real.sin x) ^ (j - 1) - j * j * (1 - Real.sin x) ^ j),
    fun x => HasDerivAt.fun_sum fun j _ => ((du x).fun_pow j).const_mul _,
    fun x => HasDerivAt.fun_sum fun j _ => (((((du x).fun_pow (j - 1)).const_mul (j : ℝ)).fun_mul (Real.hasDerivAt_cos x).fun_neg).congr_deriv ?_).const_mul _,
    fun x hx => (bd _ (hu x hx)).1, fun x hx => (bd _ (hu x hx)).2, fun x hx => ?_⟩⟩
  --> x : ℝ;  j : ℕ;  x✝ : j ∈ range (J + 1)
  --> ⊢ ↑j * (↑(j - 1) * (1 - Real.sin x) ^ (j - 1 - 1) * -Real.cos x) * -Real.cos x + ↑j * (1 - Real.sin x) ^ (j - 1) * - -Real.sin x = ↑j * (2 * ↑j - 1) * (1 - Real.sin x) ^ (j - 1) - ↑j * ↑j * (1 - Real.sin x) ^ j
  · rcases j with _ | _ | j
    --> x✝ : 0 ∈ range (J + 1)
    --> ⊢ ↑0 * (↑(0 - 1) * (1 - Real.sin x) ^ (0 - 1 - 1) * -Real.cos x) * -Real.cos x + ↑0 * (1 - Real.sin x) ^ (0 - 1) * - -Real.sin x = ↑0 * (2 * ↑0 - 1) * (1 - Real.sin x) ^ (0 - 1) - ↑0 * ↑0 * (1 - Real.sin x) ^ 0
    · simp
    --> x✝ : 0 + 1 ∈ range (J + 1)
    --> ⊢ ↑(0 + 1) * (↑(0 + 1 - 1) * (1 - Real.sin x) ^ (0 + 1 - 1 - 1) * -Real.cos x) * -Real.cos x + ↑(0 + 1) * (1 - Real.sin x) ^ (0 + 1 - 1) * - -Real.sin x = ↑(0 + 1) * (2 * ↑(0 + 1) - 1) * (1 - Real.sin x) ^ (0 + 1 - 1) - ↑(0 + 1) * ↑(0 + 1) * (1 - Real.sin x) ^ (0 + 1)
    · simp; /-> ⊢ Real.sin x = 2 - 1 - (1 - Real.sin x) -/ ring
    --> x✝ : j + 1 + 1 ∈ range (J + 1)
    --> ⊢ ↑(j + 1 + 1) * (↑(j + 1 + 1 - 1) * (1 - Real.sin x) ^ (j + 1 + 1 - 1 - 1) * -Real.cos x) * -Real.cos x + ↑(j + 1 + 1) * (1 - Real.sin x) ^ (j + 1 + 1 - 1) * - -Real.sin x = ↑(j + 1 + 1) * (2 * ↑(j + 1 + 1) - 1) * (1 - Real.sin x) ^ (j + 1 + 1 - 1) - ↑(j + 1 + 1) * ↑(j + 1 + 1) * (1 - Real.sin x) ^ (j + 1 + 1)
    · simp only [Nat.add_sub_cancel]; push_cast
      --> ⊢ (↑j + 1 + 1) * ((↑j + 1) * (1 - Real.sin x) ^ j * -Real.cos x) * -Real.cos x + (↑j + 1 + 1) * (1 - Real.sin x) ^ (j + 1) * - -Real.sin x = (↑j + 1 + 1) * (2 * (↑j + 1 + 1) - 1) * (1 - Real.sin x) ^ (j + 1) - (↑j + 1 + 1) * (↑j + 1 + 1) * (1 - Real.sin x) ^ (j + 1 + 1)
      linear_combination (j + 2) * (j + 1) * (1 - Real.sin x) ^ j * Real.sin_sq_add_cos_sq x
  --> x : ℝ;  hx : x ∈ Set.Icc 0 π
  --> ⊢ ∑ j ∈ range (J + 1), pc j * (↑j * (2 * ↑j - 1) * (1 - Real.sin x) ^ (j - 1) - ↑j * ↑j * (1 - Real.sin x) ^ j) ≤ (V x - top) * ∑ j ∈ range (J + 1), pc j * (1 - Real.sin x) ^ j
  · have h := hu x hx
    --> h : 0 ≤ 1 - Real.sin x ∧ 1 - Real.sin x ≤ 1
    rw [hV]
    --> ⊢ … ≤ (∑ i ∈ range 5, vc i * (1 - Real.sin x) ^ i) * …
    generalize 1 - Real.sin x = u at h
    --> u : ℝ;  h : 0 ≤ u ∧ u ≤ 1
    --> ⊢ ∑ j ∈ range (J + 1), pc j * (↑j * (2 * ↑j - 1) * u ^ (j - 1) - ↑j * ↑j * u ^ j) ≤ (∑ i ∈ range 5, vc i * u ^ i) * ∑ j ∈ range (J + 1), pc j * u ^ j
    have b := (abs_le.1 (pr_near res (J + 4) (u := u) (by rw [abs_of_nonneg h.1]; exact h.2))).1
    --> b : -∑ i ∈ range (J + 4), |res (i + 1)| ≤ ∑ i ∈ range (J + 4 + 1), res i * u ^ i - res 0
    have c := pv_cv vc pc (d := 5) (e := J + 1) (n := J + 4 + 1) (by omega) u
    --> c : pv (cv vc 5 pc (J + 1)) (J + 4 + 1) ↑u = pv vc 5 ↑u * pv pc (J + 1) ↑u
    simp only [pv_real, ← Complex.ofReal_mul, Complex.ofReal_inj] at c
    --> c : ∑ i ∈ range (J + 4 + 1), cv vc 5 pc (J + 1) i * u ^ i = (∑ i ∈ range 5, vc i * u ^ i) * ∑ i ∈ range (J + 1), pc i * u ^ i
    have fl : ∀ m ≤ J + 4 + 1, filter (· < m) (range (J + 4 + 1)) = range m := fun m hm => by ext; simp only [mem_filter, mem_range]; /-> m : ℕ;  hm : m ≤ J + 4 + 1  ⊢ a✝ < J + 4 + 1 ∧ a✝ < m ↔ a✝ < m -/ omega
    have e : ∑ i ∈ range (J + 4 + 1), res i * u ^ i = (∑ i ∈ range 5, vc i * u ^ i) * (∑ i ∈ range (J + 1), pc i * u ^ i) -
        ∑ j ∈ range (J + 1), pc j * (j * (2 * j - 1) * u ^ (j - 1) - j * j * u ^ j) := by
      simp only [hres, sub_mul _ _ (u ^ _), add_mul _ _ (u ^ _), sum_sub_distrib, sum_add_distrib, c, ite_mul, zero_mul, ← sum_filter, mul_sub (pc _)]
      --> ⊢ … + ∑ a ∈ range (J + 4 + 1) with a < J + 1, ↑(a * a) * pc a * u ^ a - ∑ a ∈ range (J + 4 + 1) with a < J, ↑((a + 1) * (2 * a + 1)) * pc (a + 1) * u ^ a = (∑ i ∈ range 5, vc i * u ^ i) * ∑ i ∈ range (J + 1), pc i * u ^ i - (∑ x ∈ range (J + 1), pc x * (↑x * (2 * ↑x - 1) * u ^ (x - 1)) - ∑ x ∈ range (J + 1), pc x * (↑x * ↑x * u ^ x))
      rw [fl _ (by omega), fl _ (by omega), sub_sub_eq_add_sub]
      --> ⊢ … + ∑ a ∈ range (J + 1), ↑(a * a) * pc a * u ^ a - ∑ a ∈ range J, … = … + … - ∑ x ∈ range (J + 1), pc x * (↑x * (2 * ↑x - 1) * u ^ (x - 1))
      congr 1
      --> ⊢ (∑ i ∈ range 5, vc i * u ^ i) * ∑ i ∈ range (J + 1), pc i * u ^ i + ∑ a ∈ range (J + 1), ↑(a * a) * pc a * u ^ a = (∑ i ∈ range 5, vc i * u ^ i) * ∑ i ∈ range (J + 1), pc i * u ^ i + ∑ x ∈ range (J + 1), pc x * (↑x * ↑x * u ^ x)
      · congr 1; /-> ⊢ ∑ a ∈ range (J + 1), ↑(a * a) * pc a * u ^ a = ∑ x ∈ range (J + 1), pc x * (↑x * ↑x * u ^ x) -/ exact sum_congr rfl fun _ _ => by push_cast; /-> x✝ : x✝¹ ∈ range (J + 1)  ⊢ ↑x✝¹ * ↑x✝¹ * pc x✝¹ * u ^ x✝¹ = pc x✝¹ * (↑x✝¹ * ↑x✝¹ * u ^ x✝¹) -/ ring
      --> ⊢ ∑ a ∈ range J, ↑((a + 1) * (2 * a + 1)) * pc (a + 1) * u ^ a = ∑ x ∈ range (J + 1), pc x * (↑x * (2 * ↑x - 1) * u ^ (x - 1))
      · rw [sum_range_succ']; simp; /-> ⊢ ∑ x ∈ range J, (↑x + 1) * (2 * ↑x + 1) * pc (x + 1) * u ^ x = ∑ x ∈ range J, pc (x + 1) * ((↑x + 1) * (2 * (↑x + 1) - 1) * u ^ x) -/ exact sum_congr rfl fun _ _ => by ring
    linarith [ok.2.1]

end Wan
end

noncomputable section
set_option maxHeartbeats 4000000
set_option exponentiation.threshold 1000000
namespace Wan
open Numerics Finset
open scoped Real

def toom (h : Facts) : Toom := ⟨69, 137, tA, tB, tW, tsc, by norm_num, by norm_num, h.1⟩
def kw : ℂ := 1
lemma params : 0 < den ∧ 0 < wr ∧ long = -8 * va / den ∧ short = -4 * vb / den ∧ ‖kw‖ ≤ 1 := by
  norm_num [den, wr, va, vb, long, short, kw]

/-! ## The link to the numerical facts -/

def centre : ℝ := (long + short) / 2 - w0 / den
def Pt (t : ℂ) : Par := ⟨(w0 - wr * t) / den, 2 * va / den, vb / den, kw⟩
lemma den_ne : (den : ℂ) ≠ 0 := Complex.ofReal_ne_zero.2 params.1.ne'
lemma radius_pos : 0 < radius := div_pos params.2.1 params.1

lemma pot_eq (x : ℝ) : potential x = centre + (w0 + 4 * va * Real.cos (2 * x) + 2 * vb * Real.cos (2 * (2 * x))) / den := by
  simp only [potential, centre, Real.sin_sq_eq_half_sub, params.2.2.1, params.2.2.2.1]; /-> ⊢ -8 * va / den * (1 / 2 - Real.cos (2 * x) / 2) + -4 * vb / den * (1 / 2 - Real.cos (2 * (2 * x)) / 2) = (-8 * va / den + -4 * vb / den) / 2 - w0 / den + … -/ ring

lemma PtW (t : ℂ) : (Pt t).W = fun x => (potential x : ℂ) - (centre + radius * t) := by
  ext x; simp only [Par.W, Pt, pot_eq, radius, Cs, mul_one, mul_assoc (2 : ℝ) 2 x]; push_cast; /-> x : ℝ  ⊢ (↑w0 - ↑wr * t) / ↑den + 2 * (2 * ↑va / ↑den) * Complex.cos (2 * ↑x) + 2 * (↑vb / ↑den) * Complex.cos (2 * (2 * ↑x)) = ↑centre + (↑w0 + 4 * ↑va * Complex.cos (2 * ↑x) + 2 * ↑vb * Complex.cos (2 * (2 * ↑x))) / ↑den - (↑centre + ↑wr / ↑den * t) -/ ring

lemma Pt_le {t : ℂ} (ht : ‖t‖ ≤ 1) : ‖(Pt t).w‖ + 2 * ‖(Pt t).v1‖ + 2 * ‖(Pt t).v2‖ ≤ vmax := by
  have a : ‖(w0 : ℂ) - wr * t‖ ≤ |w0| + wr * 1 := (by simp) -ₙ (Complex.norm_of_nonneg params.2.1.le).le *ₙ ht
  simp only [Pt, vmax, norm_div, norm_mul, Complex.norm_real, Real.norm_eq_abs, abs_of_pos params.1, Complex.norm_ofNat, ← mul_div_assoc, ← add_div]
  --> ⊢ (‖↑w0 - ↑wr * t‖ + 2 * (2 * |va|) + 2 * |vb|) / den ≤ (|w0| + wr + 4 * |va| + 2 * |vb|) / den
  exact div_le_div_of_nonneg_right (by linarith) params.1.le

lemma okPt (h : Facts) (t : ℂ) (ht : ‖t‖ ≤ 1) : (Pt t).OK := by
  have := (Pt_le ht).trans h.2.2.1.1
  --> this : ‖(Pt t).w‖ + 2 * ‖(Pt t).v1‖ + 2 * ‖(Pt t).v2‖ ≤ 100
  have := norm_nonneg (Pt t).w; have := norm_nonneg (Pt t).v1; have := norm_nonneg (Pt t).v2
  --> this✝¹ : 0 ≤ ‖(Pt t).w‖;  this✝ : 0 ≤ ‖(Pt t).v1‖;  this : 0 ≤ ‖(Pt t).v2‖
  exact ⟨by linarith, by linarith, by linarith, params.2.2.2.2⟩

lemma super (h : Facts) : Nonempty (Super potential (centre + radius) supY) :=
  super_of supJ supG vc pc supres supsh (fun x => by
    --> ⊢ potential x - (centre + radius) = ∑ i ∈ range 5, vc i * (1 - Real.sin x) ^ i
    rw [pot_eq, Real.cos_two_mul (2 * x), Real.cos_two_mul x, Real.cos_sq']
    --> ⊢ centre + (w0 + 4 * va * (2 * (1 - Real.sin x ^ 2) - 1) + 2 * vb * (2 * (2 * (1 - Real.sin x ^ 2) - 1) ^ 2 - 1)) / den - (centre + radius) = …
    simp [sum_range_succ, vc, radius]; ring) h.2.1

def LeafOK : Prop := ∀ t, ‖t‖ ≤ 1 → ∀ m : ℕ, Rel (Pt t) m (m + 1) (stepg m m)
  fun c u => stepf m m w0 c u + (stepf m m (w0 - wr) c u - stepf m m w0 c u) * t

lemma leaves (ok : ∀ t, ‖t‖ ≤ 1 → (Pt t).OK) (leaf : LeafOK) {n : ℕ} (h : ∀ j < n, (pos (j + 1) = pos j ∨ pos (j + 1) = pos j + 1) ∧
    ∀ c < 12, ∀ u < 12, dT0 j c u ≤ 2 ∧ ∀ i < 2 - dT0 j c u, T0 j c u (dT0 j c u + i) = 0) : Tree Pt pos 1 n T0 dT0 gam0 := by
  refine fun t ht => ⟨ok t ht, fun j hj ε s hs => ?_⟩
  --> t : ℂ;  ht : ‖t‖ ≤ 1;  j : ℕ;  hj : j < n;  ε : ℝ;  s : ℕ → ℂ
  --> hs : (Pt t).Good (pos ((j + 1) * 1)) ε s
  --> ⊢ (Pt t).Good (pos (j * 1)) (gam0 j * ε) fun c => ∑ u ∈ range 12, (fun c u => pv (T0 j c u) (dT0 j c u) t) c u * s u
  rw [mul_one] at hs ⊢
  --> hs : (Pt t).Good (pos (j + 1)) ε s
  --> ⊢ (Pt t).Good (pos j) (gam0 j * ε) fun c => ∑ u ∈ range 12, (fun c u => pv (T0 j c u) (dT0 j c u) t) c u * s u
  have e : ∀ c < 12, ∑ u ∈ range 12, (T0 j c u 0 + T0 j c u 1 * t) * s u = ∑ u ∈ range 12, pv (T0 j c u) (dT0 j c u) t * s u := fun c hc =>
    sum_congr rfl fun u hu => by rw [pv_supp ((h j hj).2 c hc u (mem_range.1 hu))]; /-> c : ℕ;  hc : c < 12;  u : ℕ;  hu : u ∈ range 12  ⊢ (↑(T0 j c u 0) + ↑(T0 j c u 1) * t) * s u = pv (T0 j c u) 2 t * s u -/ simp [pv, sum_range_succ]
  rcases (h j hj).1 with p | p <;> rw [p] at hs
  --> hs : (Pt t).Good (pos j) ε s;  p : pos (j + 1) = pos j
  · exact hs.congr (ok t ht) (by simp [gam0, p]) fun c hc => Eq.trans (by simp [T0, p, delta, apply_ite Complex.ofReal, hc]) (e c hc)
  --> hs : (Pt t).Good (pos j + 1) ε s;  p : pos (j + 1) = pos j + 1
  · exact (leaf t ht _ _ _ hs).congr (ok t ht) (by simp [gam0, p]) fun c hc => Eq.trans (by simp [T0, p]) (e c hc)

def layer (R : Terms) (a b : ℕ → ℕ) (f : ℕ → ℂ → ℂ) : ℕ → ℂ → ℂ :=
  R.ap (fun c => deriv^[a c % 3] (f (a c / 3))) fun c => deriv^[b c % 3] (f (b c / 3))

def convH (T : Toom) (j u l e i : ℕ) : ℝ := cv (EXH u l e) (wXH u l) (T.ey (YH u j) (dYH u j) e) (wYH u j) i
def Known (T : Toom) (l : ℕ) (f : ℕ → ℕ → ℕ → ℕ → ℕ → ℝ) : Prop := ∀ j < l, f j = convH T j
def Level (T : Toom) (L o l i e : ℕ) : Prop :=
  PH o l e i = ∑ u ∈ range (ntH o), coH o u * ∑ j ∈ range L, if j ≤ l ∧ l - j < L then
    cv (EXH (iaH o u) (l - j) e) (wXH (iaH o u) (l - j)) (T.ey (YH (ibH o u) j) (dYH (ibH o u) j) e) (wYH (ibH o u) j) i else 0

lemma Known.succ {T l f g} (k : Known T l f) (e : g = convH T l) (f' : ℕ → ℕ → ℕ → ℕ → ℕ → ℝ)
    (h : ∀ j u a e i, f' j u a e i = if j = l then g u a e i else f j u a e i) : Known T (l + 1) f' := by
  intro j hj; ext u a b i
  --> j : ℕ;  hj : j < l + 1;  u a b i : ℕ  ⊢ f' j u a b i = convH T j u a b i
  rw [h]; split_ifs with c
  --> c : j = l  ⊢ g u a b i = convH T j u a b i
  · rw [c, e]
  --> c : ¬j = l  ⊢ f j u a b i = convH T j u a b i
  · rw [k j (by omega)]

lemma Known.level {T l f g} (k : Known T l f) (hg : g = convH T l) (L : ℕ) (hl : l < L) (o i e : ℕ)
    (h : PH o l e i = (∑ u ∈ range 4, ∑ j ∈ range l, f j u (l - j) e i) + ∑ u ∈ range 4, g u 0 e i) : Level T L o l i e := by
  rw [Level, h, ← sum_add_distrib]
  --> ⊢ ∑ x ∈ range 4, (∑ j ∈ range l, f j x (l - j) e i + g x 0 e i) = ∑ u ∈ range (ntH o), coH o u * ∑ j ∈ range L, if j ≤ l ∧ l - j < L then cv (EXH (iaH o u) (l - j) e) (wXH (iaH o u) (l - j)) (T.ey (YH (ibH o u) j) (dYH (ibH o u) j) e) (wYH (ibH o u) j) i else 0
  refine sum_congr rfl fun u _ => ?_
  --> u : ℕ;  x✝ : u ∈ range (ntH o)  ⊢ ∑ j ∈ range l, f j u (l - j) e i + g u 0 e i = …
  have : filter (fun j => j ≤ l ∧ l - j < L) (range L) = range (l + 1) := by ext; simp only [mem_filter, mem_range]; /-> ⊢ a✝ < L ∧ a✝ ≤ l ∧ l - a✝ < L ↔ a✝ < l + 1 -/ omega
  rw [← sum_filter, this, sum_range_succ, coH, one_mul, iaH, ibH, hg, Nat.sub_self, convH]
  --> ⊢ ∑ j ∈ range l, f j u (l - j) e i + cv (EXH u 0 e) (wXH u 0) (T.ey (YH u l) (dYH u l) e) (wYH u l) i = ∑ x ∈ range l, cv (EXH u (l - x) e) (wXH u (l - x)) (T.ey (YH u x) (dYH u x) e) (wYH u x) i + cv (EXH u 0 e) (wXH u 0) (T.ey (YH u l) (dYH u l) e) (wYH u l) i
  exact congrArg (· + _) (sum_congr rfl fun j hj => by rw [k j (mem_range.1 hj), convH])

lemma leaf (h : Facts) : LeafOK := by
  intro t ht m ε s hs
  --> t : ℂ;  ht : ‖t‖ ≤ 1;  m : ℕ;  ε : ℝ;  s : ℕ → ℂ;  hs : (Pt t).Good (m + 1) ε s
  --> ⊢ (Pt t).Good m (stepg m ↑m * ε) fun c => ∑ u ∈ range 12, (fun c u => ↑(stepf m (↑m) w0 c u) + (↑(stepf m (↑m) (w0 - wr) c u) - ↑(stepf m (↑m) w0 c u)) * t) c u * s u
  have d := den_ne
  --> d : ↑den ≠ 0
  have g := hs.step1 rfl den
  --> g : (Pt t).Good m ((‖↑den * (Pt t).v2‖ * (↑m + 2) * if m = 0 then ‖↑den‖ else 1) * ε) (Par.step1 m (↑den) (↑den * (Pt t).w) (↑den * (Pt t).v1 / 2) (↑den * (Pt t).v2) s)
  rw [show den * (Pt t).w = w0 - wr * t by simp only [Pt]; field_simp, show den * (Pt t).v1 / 2 = va by simp only [Pt]; /-> ⊢ ↑den * (2 * ↑va / ↑den) / 2 = ↑va -/ field_simp,
    show den * (Pt t).v2 = vb by simp only [Pt]; field_simp] at g
  --> g : (Pt t).Good m ((‖↑vb‖ * (↑m + 2) * if m = 0 then ‖↑den‖ else 1) * ε) (Par.step1 m (↑den) (↑w0 - ↑wr * t) (↑va) (↑vb) s)
  refine g.congr (okPt h t ht) (by simp [stepg, abs_of_pos params.1]) fun c hc => ?_
  --> c : ℕ;  hc : c < 12  ⊢ Par.step1 m (↑den) (↑w0 - ↑wr * t) (↑va) (↑vb) s c = …
  simp only [Par.step1, stepf]
  by_cases hm : m = 0 <;> simp only [hm, if_true, if_false] <;> interval_cases c <;> simp [sum_range_succ, delta] <;> ring

theorem tree0 (h : Facts) : Tree Pt pos 1 10240 T0 dT0 gam0 := leaves (okPt h) (leaf h) h.2.2.2.1

theorem tree1 (h : Facts) : Tree Pt pos 2 5120 T1 dT1 gam1 :=
  (tree0 h).up 2 5120 3 T1 dT1 gam1 div1 h.2.2.2.2.1

theorem tree2 (h : Facts) : Tree Pt pos 4 2560 T2 dT2 gam2 :=
  (tree1 h).up 4 2560 3 T2 dT2 gam2 div2 h.2.2.2.2.2.1

theorem tree3 (h : Facts) : Tree Pt pos 8 1280 T3 dT3 gam3 :=
  (tree2 h).up 8 1280 5 T3 dT3 gam3 div3 h.2.2.2.2.2.2.1

theorem tree4 (h : Facts) : Tree Pt pos 16 640 T4 dT4 gam4 :=
  (tree3 h).up 16 640 8 T4 dT4 gam4 div4 h.2.2.2.2.2.2.2.1

theorem tree5 (h : Facts) : Tree Pt pos 32 320 T5 dT5 gam5 :=
  (tree4 h).up 32 320 15 T5 dT5 gam5 div5 h.2.2.2.2.2.2.2.2.1

theorem tree6 (h : Facts) : Tree Pt pos 64 160 T6 dT6 gam6 :=
  (tree5 h).up 64 160 27 T6 dT6 gam6 div6 h.2.2.2.2.2.2.2.2.2.1

theorem tree7 (h : Facts) : Tree Pt pos 128 80 T7 dT7 gam7 :=
  (tree6 h).up 128 80 53 T7 dT7 gam7 div7 h.2.2.2.2.2.2.2.2.2.2.1

theorem tree8 (h : Facts) : Tree Pt pos 256 40 T8 dT8 gam8 :=
  (tree7 h).up 256 40 105 T8 dT8 gam8 div8 h.2.2.2.2.2.2.2.2.2.2.2.1

theorem tree9 (h : Facts) : Tree Pt pos 512 20 T9 dT9 gam9 :=
  (tree8 h).up 512 20 209 T9 dT9 gam9 div9 h.2.2.2.2.2.2.2.2.2.2.2.2.1

theorem tree10 (h : Facts) : Tree Pt pos 1024 10 T10 dT10 gam10 :=
  (tree9 h).upToom (toom h) PT 1024 10 8 T10 dT10 gam10 div10 h.2.2.2.2.2.2.2.2.2.2.2.2.2.1

theorem st10 (h : Facts) : St Pt (pos (10 * 1024)) eps10 ⟨S10, dS10, 1⟩ := (tree10 h).start _ S10 dS10

theorem st9 (h : Facts) : St Pt (pos (9 * 1024)) eps9 ⟨S9, dS9, 1⟩ := by
  have e := (Enc.mul (toom h) ⟨nt9, ia9, ib9, co9, mul9⟩ (Bun.enc ⟨X9, dX9, 2⟩ 1 144) (Bun.enc ⟨S10, dS10, 1⟩ 1 24)
    24 1 n9 wX9 wY9 EX9 EY9 P9 raw9 nX9 nY9 drop9 lost9 (fun _ _ _ _ _ => rfl) h.2.2.2.2.2.2.2.2.2.2.2.2.2.2.1).carry
    C9 S9 dS9 cut9 err9 ⟨by norm_num, h.2.2.2.2.2.2.2.2.2.2.2.2.2.2.2.1⟩
  --> e : Enc 1 { X := S9, d := dS9, L := 1 } 24 err9 ({ nt := nt9, ia := ia9, ib := ib9, co := co9, mul := mul9 }.ap { X := X9, d := dX9, L := 2 }.v { X := S10, d := dS10, L := 1 }.v)
  exact (tree10 h).next 9 (st10 h) X9 dX9 high9 e eps9

theorem st8 (h : Facts) : St Pt (pos (8 * 1024)) eps8 ⟨S8, dS8, 2⟩ := …  -- left out, as it's much like another proof

theorem st7 (h : Facts) : St Pt (pos (7 * 1024)) eps7 ⟨S7, dS7, 3⟩ := …  -- left out, as it's much like another proof

theorem st6 (h : Facts) : St Pt (pos (6 * 1024)) eps6 ⟨S6, dS6, 4⟩ := …  -- left out, as it's much like another proof

theorem st5 (h : Facts) : St Pt (pos (5 * 1024)) eps5 ⟨S5, dS5, 5⟩ := …  -- left out, as it's much like another proof

theorem st4 (h : Facts) : St Pt (pos (4 * 1024)) eps4 ⟨S4, dS4, 6⟩ := …  -- left out, as it's much like another proof

theorem st3 (h : Facts) : St Pt (pos (3 * 1024)) eps3 ⟨S3, dS3, 7⟩ := …  -- left out, as it's much like another proof

theorem st2 (h : Facts) : St Pt (pos (2 * 1024)) eps2 ⟨S2, dS2, 8⟩ := …  -- left out, as it's much like another proof

theorem st1 (h : Facts) : St Pt (pos (1 * 1024)) eps1 ⟨S1, dS1, 9⟩ := …  -- left out, as it's much like another proof

theorem st0 (h : Facts) : St Pt (pos (0 * 1024)) eps0 ⟨S0, dS0, 10⟩ := …  -- left out, as it's much like another proof

theorem encM (h : Facts) : Enc 1 ⟨SM, dSM, 10⟩ 8 errM (Terms.ap ⟨ntM, iaM, ibM, coM, mulM⟩ (Bun.v ⟨S0, dS0, 10⟩) (Bun.v ⟨YM, dYM, 10⟩)) := by
  have e := (Enc.mul (toom h) ⟨ntM, iaM, ibM, coM, mulM⟩ (Bun.enc ⟨S0, dS0, 10⟩ 1 8) (Bun.enc ⟨YM, dYM, 10⟩ 1 8)
    8 10 nM wXM wYM EXM EYM PM rawM nXM nYM dropM lostM (fun _ _ _ _ _ => rfl) h.2.2.2.2.2.2.2.2.2.2.2.2.2.2.2.2.2.2.2.2.2.2.2.2.2.2.2.2.2.2.2.2.2.2.1).carry
    CM SM dSM cutM errM ⟨by norm_num, h.2.2.2.2.2.2.2.2.2.2.2.2.2.2.2.2.2.2.2.2.2.2.2.2.2.2.2.2.2.2.2.2.2.2.2.1⟩
  --> e : Enc 1 { X := SM, d := dSM, L := 10 } 8 errM ({ nt := ntM, ia := iaM, ib := ibM, co := coM, mul := mulM }.ap { X := S0, d := dS0, L := 10 }.v { X := YM, d := dYM, L := 10 }.v)
  exact e

theorem encQ (h : Facts) (f) (p : Enc (1) ⟨SM, dSM, 10⟩ 8 errZ f) :
    Enc (1 - 1 / 32768) ⟨SQ, dSQ, 10⟩ 4 errQ (layer ⟨ntQ, iaQ, ibQ, coQ, mulQ⟩ selXQ selYQ f) := by
  have e := (Enc.mul (toom h) ⟨ntQ, iaQ, ibQ, coQ, mulQ⟩ (p.pick selXQ 6 XQ dXQ (by decide) (fun _ _ _ => rfl) (fun _ _ => rfl)) (p.pick selYQ 8 YQ dYQ (by decide) (fun _ _ _ => rfl) (fun _ _ => rfl))
    4 10 nQ wXQ wYQ EXQ EYQ PQ rawQ nXQ nYQ dropQ lostQ (fun _ _ _ _ _ => rfl) h.2.2.2.2.2.2.2.2.2.2.2.2.2.2.2.2.2.2.2.2.2.2.2.2.2.2.2.2.2.2.2.2.2.2.2.2.2.1).carry
    CQ SQ dSQ cutQ errQ ⟨by norm_num, h.2.2.2.2.2.2.2.2.2.2.2.2.2.2.2.2.2.2.2.2.2.2.2.2.2.2.2.2.2.2.2.2.2.2.2.2.2.2.1⟩
  --> e : Enc (1 - 1 / 32768) { X := SQ, d := dSQ, L := 10 } 4 errQ ({ nt := ntQ, ia := iaQ, ib := ibQ, co := coQ, mul := mulQ }.ap (fun c => deriv^[selXQ c % 3] (f (selXQ c / 3))) fun c => deriv^[selYQ c % 3] (f (selYQ c / 3)))
  exact e

theorem encG (h : Facts) (f) (p : Enc (1 - 1 / 32768) ⟨SQ, dSQ, 10⟩ 4 errQ f) :
    Enc (1 - 1 / 32768 - 1 / 32768) ⟨SG, dSG, 10⟩ 4 errG (layer ⟨ntG, iaG, ibG, coG, mulG⟩ selXG selYG f) := by
  have e := (Enc.mul (toom h) ⟨ntG, iaG, ibG, coG, mulG⟩ (p.pick selXG 3 XG dXG (by decide) (fun _ _ _ => rfl) (fun _ _ => rfl)) (p.pick selYG 5 YG dYG (by decide) (fun _ _ _ => rfl) (fun _ _ => rfl))
    4 10 nG wXG wYG EXG EYG PG rawG nXG nYG dropG lostG (fun _ _ _ _ _ => rfl) h.2.2.2.2.2.2.2.2.2.2.2.2.2.2.2.2.2.2.2.2.2.2.2.2.2.2.2.2.2.2.2.2.2.2.2.2.2.2.2.1).carry
    CG SG dSG cutG errG ⟨by norm_num, h.2.2.2.2.2.2.2.2.2.2.2.2.2.2.2.2.2.2.2.2.2.2.2.2.2.2.2.2.2.2.2.2.2.2.2.2.2.2.2.2.1⟩
  --> e : Enc (1 - 1 / 32768 - 1 / 32768) { X := SG, d := dSG, L := 10 } 4 errG ({ nt := ntG, ia := iaG, ib := ibG, co := coG, mul := mulG }.ap (fun c => deriv^[selXG c % 3] (f (selXG c / 3))) fun c => deriv^[selYG c % 3] (f (selYG c / 3)))
  exact e

lemma yh0 (c) : YH c 0 = Yh0 c := by ext i; simp only [YH]; /-> i : ℕ  ⊢ (if True then Yh0 c i else if 0 = 1 then Yh1 c i else if 0 = 2 then Yh2 c i else if 0 = 3 then Yh3 c i else if 0 = 4 then Yh4 c i else if 0 = 5 then Yh5 c i else if 0 = 6 then Yh6 c i else if 0 = 7 then Yh7 c i else if 0 = 8 then Yh8 c i else Yh9 c i) = Yh0 c i -/ norm_num
lemma yh1 (c) : YH c 1 = Yh1 c := by ext i; simp only [YH]; norm_num
lemma yh2 (c) : YH c 2 = Yh2 c := by ext i; simp only [YH]; norm_num
lemma yh3 (c) : YH c 3 = Yh3 c := by ext i; simp only [YH]; norm_num
lemma yh4 (c) : YH c 4 = Yh4 c := by ext i; simp only [YH]; norm_num
lemma yh5 (c) : YH c 5 = Yh5 c := by ext i; simp only [YH]; norm_num
lemma yh6 (c) : YH c 6 = Yh6 c := by ext i; simp only [YH]; norm_num
lemma yh7 (c) : YH c 7 = Yh7 c := by ext i; simp only [YH]; norm_num
lemma yh8 (c) : YH c 8 = Yh8 c := by ext i; simp only [YH]; norm_num
lemma yh9 (c) : YH c 9 = Yh9 c := by ext i; simp only [YH]; norm_num
lemma known0 (h : Facts) : Known (toom h) 0 cvs0 := fun _ h => absurd h (by omega)
lemma conv0 (h : Facts) : cvh0 = convH (toom h) 0 := by
  ext u l e i; rw [convH, yh0]; /-> u l e i : ℕ  ⊢ cvh0 u l e i = cv (EXH u l e) (wXH u l) ((toom h).ey (Yh0 u) (dYH u 0) e) (wYH u 0) i -/ rfl
lemma known1 (h : Facts) : Known (toom h) 1 cvs1 := (known0 h).succ (conv0 h) cvs1 fun _ _ _ _ _ => rfl

-- Left out here: 18 repetitive declarations (conv1, known2, conv2, …, known10).
theorem encH (h : Facts) (f) (p : Enc (1 - 1 / 32768 - 1 / 32768) ⟨SG, dSG, 10⟩ 4 errG f) :
    Enc (1 - 1 / 32768 - 1 / 32768) ⟨rawH, fun _ _ => 69 * nH, 10⟩ 1 lostH (Terms.ap ⟨ntH, iaH, ibH, coH, mulH⟩ f (Bun.v ⟨YH, dYH, 10⟩)) := by
  have hP : ∀ o, ∀ l < 10, ∀ i e, Level (toom h) 10 o l i e := by
    intro o l hl i e
    --> o l : ℕ;  hl : l < 10;  i e : ℕ
    interval_cases l
    --> hl : 0 < 10  ⊢ Level (toom h) 10 o 0 i e
    · exact (known0 h).level (conv0 h) 10 (by norm_num) o i e ((by simp [PH] : PH o 0 e i = Ph0 e i).trans rfl)
    --> hl : 1 < 10  ⊢ Level (toom h) 10 o 1 i e
    · exact (known1 h).level (conv1 h) 10 (by norm_num) o i e ((by simp [PH] : PH o 1 e i = Ph1 e i).trans rfl)
    --> hl : 2 < 10  ⊢ Level (toom h) 10 o 2 i e
    · exact (known2 h).level (conv2 h) 10 (by norm_num) o i e ((by simp [PH] : PH o 2 e i = Ph2 e i).trans rfl)
    --> hl : 3 < 10  ⊢ Level (toom h) 10 o 3 i e
    · exact (known3 h).level (conv3 h) 10 (by norm_num) o i e ((by simp [PH] : PH o 3 e i = Ph3 e i).trans rfl)
    --> hl : 4 < 10  ⊢ Level (toom h) 10 o 4 i e
    · exact (known4 h).level (conv4 h) 10 (by norm_num) o i e ((by simp [PH] : PH o 4 e i = Ph4 e i).trans rfl)
    --> hl : 5 < 10  ⊢ Level (toom h) 10 o 5 i e
    · exact (known5 h).level (conv5 h) 10 (by norm_num) o i e ((by simp [PH] : PH o 5 e i = Ph5 e i).trans rfl)
    --> hl : 6 < 10  ⊢ Level (toom h) 10 o 6 i e
    · exact (known6 h).level (conv6 h) 10 (by norm_num) o i e ((by simp [PH] : PH o 6 e i = Ph6 e i).trans rfl)
    --> hl : 7 < 10  ⊢ Level (toom h) 10 o 7 i e
    · exact (known7 h).level (conv7 h) 10 (by norm_num) o i e ((by simp [PH] : PH o 7 e i = Ph7 e i).trans rfl)
    --> hl : 8 < 10  ⊢ Level (toom h) 10 o 8 i e
    · exact (known8 h).level (conv8 h) 10 (by norm_num) o i e ((by simp [PH] : PH o 8 e i = Ph8 e i).trans rfl)
    --> hl : 9 < 10  ⊢ Level (toom h) 10 o 9 i e
    · exact (known9 h).level (conv9 h) 10 (by norm_num) o i e ((by simp [PH] : PH o 9 e i = Ph9 e i).trans rfl)
  have e := Enc.mul (toom h) ⟨ntH, iaH, ibH, coH, mulH⟩ p (Bun.enc ⟨YH, dYH, 10⟩ _ 4)
    1 10 nH wXH wYH EXH (fun c l e => (toom h).ey (YH c l) (dYH c l) e) PH rawH nXH nYH dropH lostH hP h.2.2.2.2.2.2.2.2.2.2.2.2.2.2.2.2.2.2.2.2.2.2.2.2.2.2.2.2.2.2.2.2.2.2.2.2.2.2.2.2.2.2.1
  --> e : Enc (1 - 1 / 32768 - 1 / 32768) { X := rawH, d := fun x x_1 => (toom h).k * nH, L := 10 } 1 lostH ({ nt := ntH, ia := iaH, ib := ibH, co := coH, mul := mulH }.ap f { X := YH, d := dYH, L := 10 }.v)
  exact e
lemma shapeH : ∀ l < 10, (∀ i, YH 0 l i = ((i + 1 : ℕ) : ℝ) * YH 1 l (i + 1)) ∧ YH 3 l 0 = if l = 0 then -1 else 0 := by
  intro l hl
  --> l : ℕ;  hl : l < 10
  interval_cases l
  --> hl : 0 < 10  ⊢ (∀ (i : ℕ), YH 0 0 i = ↑(i + 1) * YH 1 0 (i + 1)) ∧ YH 3 0 0 = if 0 = 0 then -1 else 0
  · simp [yh0, Yh0]
  --> hl : 1 < 10  ⊢ (∀ (i : ℕ), YH 0 1 i = ↑(i + 1) * YH 1 1 (i + 1)) ∧ YH 3 1 0 = if 1 = 0 then -1 else 0
  · simp [yh1, Yh1]
  --> hl : 2 < 10  ⊢ (∀ (i : ℕ), YH 0 2 i = ↑(i + 1) * YH 1 2 (i + 1)) ∧ YH 3 2 0 = if 2 = 0 then -1 else 0
  · simp [yh2, Yh2]
  --> hl : 3 < 10  ⊢ (∀ (i : ℕ), YH 0 3 i = ↑(i + 1) * YH 1 3 (i + 1)) ∧ YH 3 3 0 = if 3 = 0 then -1 else 0
  · simp [yh3, Yh3]
  --> hl : 4 < 10  ⊢ (∀ (i : ℕ), YH 0 4 i = ↑(i + 1) * YH 1 4 (i + 1)) ∧ YH 3 4 0 = if 4 = 0 then -1 else 0
  · simp [yh4, Yh4]
  --> hl : 5 < 10  ⊢ (∀ (i : ℕ), YH 0 5 i = ↑(i + 1) * YH 1 5 (i + 1)) ∧ YH 3 5 0 = if 5 = 0 then -1 else 0
  · simp [yh5, Yh5]
  --> hl : 6 < 10  ⊢ (∀ (i : ℕ), YH 0 6 i = ↑(i + 1) * YH 1 6 (i + 1)) ∧ YH 3 6 0 = if 6 = 0 then -1 else 0
  · simp [yh6, Yh6]
  --> hl : 7 < 10  ⊢ (∀ (i : ℕ), YH 0 7 i = ↑(i + 1) * YH 1 7 (i + 1)) ∧ YH 3 7 0 = if 7 = 0 then -1 else 0
  · simp [yh7, Yh7]
  --> hl : 8 < 10  ⊢ (∀ (i : ℕ), YH 0 8 i = ↑(i + 1) * YH 1 8 (i + 1)) ∧ YH 3 8 0 = if 8 = 0 then -1 else 0
  · simp [yh8, Yh8]
  --> hl : 9 < 10  ⊢ (∀ (i : ℕ), YH 0 9 i = ↑(i + 1) * YH 1 9 (i + 1)) ∧ YH 3 9 0 = if 9 = 0 then -1 else 0
  · simp [yh9, Yh9]
lemma omegaH : ∑ l ∈ Finset.range 10, YH 2 l 0 = Om0 + Om1 + Om2 + Om3 + Om4 + Om5 + Om6 + Om7 + Om8 + Om9 := by
  simp [Finset.sum_range_succ, yh0, Yh0, yh1, Yh1, yh2, Yh2, yh3, Yh3, yh4, Yh4, yh5, Yh5, yh6, Yh6, yh7, Yh7, yh8, Yh8, yh9, Yh9]

/-! ## The conclusion -/

lemma Bun.real (B : Bun) (c : ℕ) (t : ℝ) :
    B.v c t = ((∑ l ∈ range B.L, ∑ i ∈ range (B.d c l), B.X c l i * t ^ i : ℝ) : ℂ) := by simp [Bun.v, pv]

lemma Bun.same {X Y : ℕ → ℕ → ℕ → ℝ} {d e : ℕ → ℕ → ℕ} {a b L : ℕ} (h : ∀ l i, X a l i = Y b l i) (k : ∀ l, d a l = e b l) :
    Bun.v ⟨X, d, L⟩ a = Bun.v ⟨Y, e, L⟩ b := by ext t; /-> t : ℂ  ⊢ { X := X, d := d, L := L }.v a t = { X := Y, d := e, L := L }.v b t -/ simp only [Bun.v, pv, h, k]

/-- The minors enclose the true density and kinetic energy density, times a common factor `z 0`. -/
theorem truth (h : Facts) (F : Fund potential) (st : St Pt 0 eps0 ⟨S0, dS0, limbs⟩)
    (eM : Enc 1 ⟨SM, dSM, limbs⟩ 8 errM (Terms.ap ⟨ntM, iaM, ibM, coM, mulM⟩ (Bun.v ⟨S0, dS0, limbs⟩) (Bun.v ⟨YM, dYM, limbs⟩))) :
    ∃ z, Enc 1 ⟨SM, dSM, limbs⟩ 8 errZ z ∧ z 1 = (fun t => z 0 t * F.rho (centre + radius * t)) ∧ z 2 = (fun t => z 0 t * F.kap (centre + radius * t)) ∧
      (∀ t : ℝ, (z 0 t).im = 0) ∧ ∀ t, ‖t‖ ≤ 1 → z 0 t ≠ 0 ∧ ‖(z 0 t)⁻¹‖ ≤ invD ∧ F.N (centre + radius * t) ≠ 0 ∧
        ∀ l, Trial (fun x => potential x - (centre + radius * t)) (fun _ => 0) (fun _ => 0) 1 (F.rho (centre + radius * t)) (F.kap (centre + radius * t)) l →
          ‖l - (z 0 t * z 6 t - z 4 t * z 3 t + z 5 t * z 7 t) / z 0 t ^ 2‖ ≤ tame ^ 29 * defect + defect := by
  obtain ⟨S⟩ := super h
  --> S : Super potential (centre + radius) supY
  obtain ⟨-, b0, bM, L0, un, t1, t2, t3, t4, t5⟩ := h.2.2.2.2.2.2.2.2.2.2.2.2.2.2.2.2.2.2.2.2.2.2.2.2.2.2.2.2.2.2.2.2.2.2.2.2.1
  --> b0 : ∀ c < 24, norm0 c ≤ big0;  bM : ∀ c < 8, normM c ≤ bigM;  L0 : 0 < limbs
  --> un : |unity 0 - 1| + ∑ i ∈ range (ninv + dSM 0 0), |unity (i + 1)| + invD / 2 * (errM + ∑ l ∈ range (limbs - 1), ∑ i ∈ range (dSM 0 (l + 1)), |SM 0 (l + 1) i|) ≤ 1 / 2
  --> t1 : 10 ≤ tame;  t2 : 2 * vroot * rexp (vroot * π) ≤ tame;  t3 : 1 + 4 * vroot ^ 2 * supY ≤ tame
  --> t4 : defect + normM 1 * invD ≤ tame;  t5 : tame ^ 8 * defect ≤ 1 / 2
  generalize hy : Terms.ap _ _ _ = y at eM
  --> y : ℕ → ℂ → ℂ
  --> hy : { nt := ntM, ia := iaM, ib := ibM, co := coM, mul := mulM }.ap { X := S0, d := dS0, L := limbs }.v { X := YM, d := dYM, L := limbs }.v = y
  --> eM : Enc 1 { X := SM, d := dSM, L := limbs } 8 errM y
  have hY : ∀ c, Bun.v ⟨YM, dYM, limbs⟩ c = Bun.v ⟨S0, dS0, limbs⟩ (12 + c) := fun c => Bun.same (fun _ _ => rfl) (fun _ => rfl)
  have n0 : ∀ t, ‖t‖ ≤ 1 → ∀ c < 24, ‖Bun.v ⟨S0, dS0, limbs⟩ c t‖ ≤ big0 := fun t ht c hc => (Bun.norm _ c ht).trans (b0 c hc)
  generalize (⟨S0, dS0, limbs⟩ : Bun) = B at st hy hY n0
  --> B : Bun;  st : St Pt 0 eps0 B
  --> hy : { nt := ntM, ia := iaM, ib := ibM, co := coM, mul := mulM }.ap B.v { X := YM, d := dYM, L := limbs }.v = y
  --> hY : ∀ (c : ℕ), { X := YM, d := dYM, L := limbs }.v c = B.v (12 + c)
  --> n0 : ∀ (t : ℂ), ‖t‖ ≤ 1 → ∀ c < 24, ‖B.v c t‖ ≤ big0
  have nM : ∀ t, ‖t‖ ≤ 1 → ∀ c < 8, ‖y c t‖ ≤ normM c := fun t ht c hc =>
    nle (Bun.norm ⟨SM, dSM, limbs⟩ c ht +ₙ (eM c hc t ht).2) (by ring) le_rfl
  have inv : ∀ t, ‖t‖ ≤ 1 → y 0 t ≠ 0 ∧ ‖(y 0 t)⁻¹‖ ≤ invD := by
    intro t ht
    --> t : ℂ;  ht : ‖t‖ ≤ 1
    have a : ‖pv Numerics.inverse ninv t‖ ≤ invD / 2 := (pv_norm _ _ ht).trans (by rw [invD]; /-> ⊢ ∑ i ∈ range ninv, |inverse i| ≤ (2 * ∑ i ∈ range ninv, |inverse i|) / 2 -/ linarith)
    have b := pv_near unity (ninv + dSM 0 0) ht
    --> b : ‖pv unity (ninv + dSM 0 0 + 1) t - ↑(unity 0)‖ ≤ ∑ i ∈ range (ninv + dSM 0 0), |unity (i + 1)|
    have e : pv unity (ninv + dSM 0 0 + 1) t = _ := pv_cv Numerics.inverse (SM 0 0) (d := ninv) (e := dSM 0 0) (by omega) t
    --> e : pv unity (ninv + dSM 0 0 + 1) t = pv inverse ninv t * pv (SM 0 0) (dSM 0 0) t
    have c := norm_sum_le_of_le (range (limbs - 1)) fun l _ => pv_norm (SM 0 (l + 1)) (dSM 0 (l + 1)) ht
    --> c : ‖∑ b ∈ range (limbs - 1), pv (SM 0 (b + 1)) (dSM 0 (b + 1)) t‖ ≤ ∑ b ∈ range (limbs - 1), ∑ i ∈ range (dSM 0 (b + 1)), |SM 0 (b + 1) i|
    have f := sum_range_succ' (fun l => pv (SM 0 l) (dSM 0 l) t) (limbs - 1)
    --> f : ∑ k ∈ range (limbs - 1 + 1), pv (SM 0 k) (dSM 0 k) t = ∑ k ∈ range (limbs - 1), pv (SM 0 (k + 1)) (dSM 0 (k + 1)) t + pv (SM 0 0) (dSM 0 0) t
    rw [Nat.sub_add_cancel L0] at f
    --> f : ∑ k ∈ range limbs, pv (SM 0 k) (dSM 0 k) t = …
    have u : ‖(unity 0 : ℂ) - 1‖ ≤ |unity 0 - 1| := by norm_cast
    have k : ‖pv Numerics.inverse ninv t * y 0 t - 1‖ ≤ 1 / 2 :=
      nle (u +ₙ b +ₙ a *ₙ ((eM 0 (by omega) t ht).2 +ₙ c)) (by simp only [Bun.v, e, f]; ring) un
    have k2 := a *ₙ le_refl ‖y 0 t‖ -ₙ k
    --> k2 : ‖pv inverse ninv t * y 0 t - (pv inverse ninv t * y 0 t - 1)‖ ≤ invD / 2 * ‖y 0 t‖ + 1 / 2
    rw [sub_sub_cancel, norm_one] at k2
    --> k2 : 1 ≤ invD / 2 * ‖y 0 t‖ + 1 / 2
    have ne : y 0 t ≠ 0 := fun z => by rw [z, norm_zero] at k2; /-> k2 : 1 ≤ invD / 2 * 0 + 1 / 2;  z : y 0 t = 0  ⊢ False -/ linarith
    exact ⟨ne, by rw [norm_inv, inv_le_iff_one_le_mul₀ (norm_pos_iff.2 ne)]; /-> ⊢ 1 ≤ invD * ‖y 0 t‖ -/ linarith⟩
  have key : ∀ t, ‖t‖ ≤ 1 → F.N (centre + radius * t) ≠ 0 ∧ ‖F.rho (centre + radius * t) - y 1 t / y 0 t‖ ≤ tame ^ 18 * defect + defect ∧
      ‖F.kap (centre + radius * t) - y 2 t / y 0 t‖ ≤ tame ^ 18 * defect + defect ∧
      ∀ l, Trial (fun x => potential x - (centre + radius * t)) (fun _ => 0) (fun _ => 0) 1 (F.rho (centre + radius * t)) (F.kap (centre + radius * t)) l →
          ‖l - (y 0 t * y 6 t - y 4 t * y 3 t + y 5 t * y 7 t) / y 0 t ^ 2‖ ≤ tame ^ 29 * defect + defect := by
    intro t ht
    --> t : ℂ;  ht : ‖t‖ ≤ 1
    have sm := (st t ht 0 (by omega)).combine (st t ht 1 (by omega)) (y := (y · t)) (f := mulM)
      (fun o ho => by simp [← hy, Terms.ap, ntM, iaM, ibM, coM, sum_range_succ, ho, hY, sub_eq_add_neg])
      (by simp [← hy, Terms.ap, ntM, iaM, ibM, coM, sum_range_succ, hY, sub_eq_add_neg])
      (fun c hc => n0 t ht _ (by omega)) (fun c hc => n0 t ht _ (by omega)) (fun c hc => (nM t ht c hc).trans (bM c hc)) (inv t ht).1 (inv t ht).2
    --> sm : (Pt t).Small (6 * ‖↑mulM‖ * big0 * bigM * invD ^ 2 * eps0) (fun x => 0) (fun x => 0) 1 (y 1 t / y 0 t) (y 2 t / y 0 t) ((y 0 t * y 6 t - y 4 t * y 3 t + y 5 t * y 7 t) / y 0 t ^ 2)
    rw [Complex.norm_real, Real.norm_eq_abs, ← defect] at sm
    --> sm : (Pt t).Small defect (fun x => 0) (fun x => 0) 1 (y 1 t / y 0 t) (y 2 t / y 0 t) …
    obtain ⟨r, q, A, K, T, tr, hr, hq, hA, hK, hT⟩ := sm
    --> r q : ℝ → ℂ;  A K T : ℂ;  tr : Trial (Pt t).W r q 1 A K T
    --> hr : ∀ x ∈ Set.Icc 0 π, ‖r x - (fun x => 0) x‖ ≤ defect
    --> hq : ∀ x ∈ Set.Icc 0 π, ‖q x - (fun x => 0) x‖ ≤ defect;  hA : ‖A - y 1 t / y 0 t‖ ≤ defect
    --> hK : ‖K - y 2 t / y 0 t‖ ≤ defect
    --> hT : ‖T - (y 0 t * y 6 t - y 4 t * y 3 t + y 5 t * y 7 t) / y 0 t ^ 2‖ ≤ defect
    rw [PtW] at tr
    --> tr : Trial (fun x => ↑(potential x) - (↑centre + ↑radius * t)) r q 1 A K T
    have tm : Tame F (centre + radius * t) tame := S.tame F (w := vroot)
      (by simpa using mul_le_of_le_one_right radius_pos.le ((Complex.re_le_norm t).trans ht)) (le_max_left _ _)
      (fun x _ => nle (le_refl ‖(Pt t).w‖ +ₙ le_refl ‖2 * (Pt t).v1‖ *ₙ nC 1 x +ₙ le_refl ‖2 * (Pt t).v2‖ *ₙ nC 2 x) (congrFun (PtW t) x).symm
        (by simpa [sq] using (Pt_le ht).trans h.2.2.1.2)) t1 t2 t3
    obtain ⟨a, b, c, d⟩ := tm.est (ε := defect) tr (by simpa only [sub_zero] using hr) (by simpa only [sub_zero] using hq) (nle (hA +ₙ nM t ht 1 (by omega) *ₙ (inv t ht).2) (by ring) t4) t5
    --> a : F.N (↑centre + ↑radius * t) ≠ 0;  b : ‖F.rho (↑centre + ↑radius * t) - A‖ ≤ tame ^ 18 * defect
    --> c : ‖F.kap (↑centre + ↑radius * t) - K‖ ≤ tame ^ 18 * defect
    --> d : ∀ (l : ℂ), Trial (fun x => ↑(potential x) - (↑centre + ↑radius * t)) (fun x => 0) (fun x => 0) 1 (F.rho (↑centre + ↑radius * t)) (F.kap (↑centre + ↑radius * t)) l → ‖l - T‖ ≤ tame ^ 29 * defect
    exact ⟨a, nle (b +ₙ hA) (by ring) le_rfl, nle (c +ₙ hK) (by ring) le_rfl, fun l hl => nle (d l hl +ₙ hT) (by ring) le_rfl⟩
  refine ⟨fun c => if c = 1 then fun t => y 0 t * F.rho (centre + radius * t) else if c = 2 then fun t => y 0 t * F.kap (centre + radius * t) else y c,
    fun c hc t ht => ?_, rfl, rfl, fun t => ?_, fun t ht => ⟨(inv t ht).1, (inv t ht).2, (key t ht).1, (key t ht).2.2.2⟩⟩
  --> c : ℕ;  hc : c < 8;  t : ℂ;  ht : ‖t‖ ≤ 1
  --> ⊢ AnalyticAt ℂ ((fun c => if c = 1 then fun t => y 0 t * F.rho (↑centre + ↑radius * t) else if c = 2 then fun t => y 0 t * F.kap (↑centre + ↑radius * t) else y c) c) t ∧ ‖(fun c => if c = 1 then fun t => y 0 t * F.rho (↑centre + ↑radius * t) else if c = 2 then fun t => y 0 t * F.kap (↑centre + ↑radius * t) else y c) c t - { X := SM, d := dSM, L := limbs }.v c t‖ ≤ errZ
  · obtain ⟨k0, k1, k2, -⟩ := key t ht
    --> k0 : F.N (↑centre + ↑radius * t) ≠ 0
    --> k1 : ‖F.rho (↑centre + ↑radius * t) - y 1 t / y 0 t‖ ≤ tame ^ 18 * defect + defect
    --> k2 : ‖F.kap (↑centre + ↑radius * t) - y 2 t / y 0 t‖ ≤ tame ^ 18 * defect + defect
    have ne := (inv t ht).1
    --> ne : y 0 t ≠ 0
    have b := (nM t ht 0 (by omega)).trans (bM 0 (by omega))
    --> b : ‖y 0 t‖ ≤ bigM
    have a : AnalyticAt ℂ (fun t : ℂ => centre + radius * t) t := by fun_prop
    have e := eM c hc t ht
    --> e : AnalyticAt ℂ (y c) t ∧ ‖y c t - { X := SM, d := dSM, L := limbs }.v c t‖ ≤ errM
    dsimp only
    --> ⊢ AnalyticAt ℂ (if c = 1 then … else …) t ∧ ‖(if c = 1 then … else …) t - …‖ ≤ errZ
    split_ifs with c1 c2
    --> c1 : c = 1  ⊢ AnalyticAt ℂ (fun t => …) t ∧ ‖(fun t => …) t - …‖ ≤ errZ
    · subst c1; /-> hc : 1 < 8;  e : AnalyticAt ℂ (y 1) t ∧ ‖y 1 t - { X := SM, d := dSM, L := limbs }.v 1 t‖ ≤ errM  ⊢ … ∧ ‖… - { X := SM, d := dSM, L := limbs }.v 1 t‖ ≤ errZ -/ exact ⟨(eM 0 (by omega) t ht).1.fun_mul ((F.an_rho k0).comp_of_eq a rfl), nle (e.2 +ₙ b *ₙ k1) (by field_simp; ring) le_rfl⟩
    --> c1 : ¬c = 1;  c2 : c = 2  ⊢ AnalyticAt ℂ (fun t => …) t ∧ ‖(fun t => …) t - …‖ ≤ errZ
    · subst c2; /-> hc : 2 < 8;  e : AnalyticAt ℂ (y 2) t ∧ ‖y 2 t - { X := SM, d := dSM, L := limbs }.v 2 t‖ ≤ errM;  c1 : ¬2 = 1  ⊢ … ∧ ‖… - { X := SM, d := dSM, L := limbs }.v 2 t‖ ≤ errZ -/ exact ⟨(eM 0 (by omega) t ht).1.fun_mul ((F.an_kap k0).comp_of_eq a rfl), nle (e.2 +ₙ b *ₙ k2) (by field_simp; ring) le_rfl⟩
    --> c1 : ¬c = 1;  c2 : ¬c = 2
    --> ⊢ AnalyticAt ℂ (y c) t ∧ ‖y c t - { X := SM, d := dSM, L := limbs }.v c t‖ ≤ errZ
    · exact ⟨e.1, e.2.trans (le_add_of_nonneg_right ((norm_nonneg _).trans (b *ₙ k1)))⟩
  --> t : ℝ
  --> ⊢ ((fun c => if c = 1 then fun t => y 0 t * F.rho (↑centre + ↑radius * t) else if c = 2 then fun t => y 0 t * F.kap (↑centre + ↑radius * t) else y c) 0 ↑t).im = 0
  · have : ∀ c, (B.v c t).im = 0 := fun c => by rw [Bun.real, Complex.ofReal_im]
    simp [← hy, Terms.ap, hY, this]

/-- A function with its first two derivatives at a point. -/
def Jet (f : ℂ → ℂ) (t a b c : ℂ) : Prop := AnalyticAt ℂ f t ∧ f t = a ∧ deriv f t = b ∧ deriv (deriv f) t = c

lemma ev_deriv {f : ℂ → ℂ} {t} (h : AnalyticAt ℂ f t) : ∀ᶠ z in nhds t, HasDerivAt f (deriv f z) z :=
  h.eventually_analyticAt.mono fun _ h => h.differentiableAt.hasDerivAt

lemma Jet.mul {f g w : ℂ → ℂ} {t a b c a' b' c'} (hf : Jet f t a b c) (hg : Jet g t a' b' c') (k : ℂ) (e : ∀ z, w z = k * (f z * g z)) :
    Jet w t (k * (a * a')) (k * (b * a' + a * b')) (k * (c * a' + b * b' + (b * b' + a * c'))) := by
  obtain ⟨hf, rfl, rfl, rfl⟩ := hf
  --> hf : AnalyticAt ℂ f t
  --> ⊢ Jet w t (k * (f t * a')) (k * (deriv f t * a' + f t * b')) (k * (deriv (deriv f) t * a' + deriv f t * b' + (deriv f t * b' + f t * c')))
  obtain ⟨hg, rfl, rfl, rfl⟩ := hg
  --> hg : AnalyticAt ℂ g t
  --> ⊢ Jet w t (k * (f t * g t)) (k * (deriv f t * g t + f t * deriv g t)) (k * (deriv (deriv f) t * g t + deriv f t * deriv g t + (deriv f t * deriv g t + f t * deriv (deriv g) t)))
  have d : deriv w =ᶠ[nhds t] fun z => k * (deriv f z * g z + f z * deriv g z) := by
    filter_upwards [ev_deriv hf, ev_deriv hg] with z a b
    --> z : ℂ;  a : HasDerivAt f (deriv f z) z;  b : HasDerivAt g (deriv g z) z
    --> ⊢ deriv w z = k * (deriv f z * g z + f z * deriv g z)
    exact funext e ▸ ((a.fun_mul b).const_mul k).deriv
  have D := fun {f : ℂ → ℂ} (h : AnalyticAt ℂ f t) => h.differentiableAt.hasDerivAt
  --> D : ∀ {f : ℂ → ℂ}, AnalyticAt ℂ f t → HasDerivAt f (deriv f t) t
  exact ⟨funext e ▸ analyticAt_const.fun_mul (hf.fun_mul hg), e t, d.eq_of_nhds,
    d.deriv_eq.trans ((((D hf.deriv).fun_mul (D hg)).fun_add ((D hf).fun_mul (D hg.deriv))).const_mul k).deriv⟩

lemma jet_affine {f : ℂ → ℂ} {a r t : ℂ} (hf : AnalyticAt ℂ f (a + r * t)) :
    Jet (fun t => f (a + r * t)) t (f (a + r * t)) (deriv f (a + r * t) * r) (deriv (deriv f) (a + r * t) * r * r) := by
  have l : ∀ z, HasDerivAt (fun t => a + r * t) r z := fun z => (hasDerivAt_const_mul r).const_add a
  have d : deriv (fun t => f (a + r * t)) =ᶠ[nhds t] fun z => deriv f (a + r * z) * r :=
    ((l t).continuousAt.eventually (ev_deriv hf)).mono fun z h => (h.comp z (l z)).deriv
  have d2 := (hf.deriv.differentiableAt.hasDerivAt.comp t (l t)).mul_const r
  --> d2 : HasDerivAt (fun y => (deriv f ∘ fun t => a + r * t) y * r) (deriv (deriv f) (a + r * t) * r * r) t
  exact ⟨hf.comp_of_eq (f := fun t => a + r * t) (by fun_prop) rfl, rfl, d.eq_of_nhds, d.deriv_eq.trans d2.deriv⟩

theorem conclude (h : Facts) {L sp k : ℕ} (hL : limbs = L) (st : St Pt (pos (0 * sp)) eps0 ⟨S0, dS0, L⟩)
    (eM : Enc 1 ⟨SM, dSM, L⟩ 8 errM (Terms.ap ⟨ntM, iaM, ibM, coM, mulM⟩ (Bun.v ⟨S0, dS0, L⟩) (Bun.v ⟨YM, dYM, L⟩)))
    (eQ : ∀ f, Enc 1 ⟨SM, dSM, L⟩ 8 errZ f → Enc (1 - 1 / 32768) ⟨SQ, dSQ, L⟩ 4 errQ (layer ⟨ntQ, iaQ, ibQ, coQ, mulQ⟩ selXQ selYQ f))
    (eG : ∀ f, Enc (1 - 1 / 32768) ⟨SQ, dSQ, L⟩ 4 errQ f → Enc (1 - 1 / 32768 - 1 / 32768) ⟨SG, dSG, L⟩ 4 errG (layer ⟨ntG, iaG, ibG, coG, mulG⟩ selXG selYG f))
    (eH : ∀ f, Enc (1 - 1 / 32768 - 1 / 32768) ⟨SG, dSG, L⟩ 4 errG f →
      Enc (1 - 1 / 32768 - 1 / 32768) ⟨rawH, fun _ _ => k * nH, L⟩ 1 lostH (Terms.ap ⟨ntH, iaH, ibH, coH, mulH⟩ f (Bun.v ⟨YH, dYH, L⟩)))
    (shape : ∀ l < L, (∀ i, YH 0 l i = ((i + 1 : ℕ) : ℝ) * YH 1 l (i + 1)) ∧ YH 3 l 0 = if l = 0 then -1 else 0)
    (hres : Numerics.residual = ∑ i ∈ range (k * nH), |∑ l ∈ range limbs, rawH 0 l i|) :
    ∃ O, |O - ∑ l ∈ range L, YH 2 l 0| ≤ Numerics.total ∧ ∀ b, Claim b ↔ b ≤ O := by
  subst hL
  --> st : St Pt (pos (0 * sp)) eps0 { X := S0, d := dS0, L := limbs }
  --> eM : Enc 1 { X := SM, d := dSM, L := limbs } 8 errM (… { X := S0, d := dS0, L := limbs }.v { X := YM, d := dYM, L := limbs }.v)
  --> eQ : ∀ (f : ℕ → ℂ → ℂ), Enc 1 { X := SM, d := dSM, L := limbs } 8 errZ f → Enc (1 - 1 / 32768) { X := SQ, d := dSQ, L := limbs } 4 errQ …
  --> eG : ∀ (f : ℕ → ℂ → ℂ), Enc (1 - 1 / 32768) { X := SQ, d := dSQ, L := limbs } 4 errQ f → Enc (1 - 1 / 32768 - 1 / 32768) { X := SG, d := dSG, L := limbs } 4 errG …
  --> eH : ∀ (f : ℕ → ℂ → ℂ), Enc (1 - 1 / 32768 - 1 / 32768) { X := SG, d := dSG, L := limbs } 4 errG f → Enc (1 - 1 / 32768 - 1 / 32768) { X := rawH, d := fun x x_1 => k * nH, L := limbs } 1 lostH (… f { X := YH, d := dYH, L := limbs }.v)
  --> shape : ∀ l < limbs, (∀ (i : ℕ), YH 0 l i = ↑(i + 1) * YH 1 l (i + 1)) ∧ YH 3 l 0 = if l = 0 then -1 else 0
  --> ⊢ ∃ O, |O - ∑ l ∈ range limbs, YH 2 l 0| ≤ total ∧ ∀ (b : ℝ), Claim b ↔ b ≤ O
  obtain ⟨F⟩ := fund_exists
  --> F : Fund potential
  obtain ⟨S⟩ := super h
  --> S : Super potential (centre + radius) supY
  rw [zero_mul, h.2.2.2.2.2.2.2.2.2.2.2.2.2.2.2.2.2.2.2.2.2.2.2.2.2.2.2.2.2.2.2.2.2.2.2.2.1.1] at st
  --> st : St Pt 0 eps0 { X := S0, d := dS0, L := limbs }
  obtain ⟨z, ez, z1, z2, zr, zt⟩ := truth h F st eM
  --> z : ℕ → ℂ → ℂ;  ez : Enc 1 { X := SM, d := dSM, L := limbs } 8 errZ z
  --> z1 : z 1 = fun t => z 0 t * F.rho (↑centre + ↑radius * t)
  --> z2 : z 2 = fun t => z 0 t * F.kap (↑centre + ↑radius * t);  zr : ∀ (t : ℝ), (z 0 ↑t).im = 0
  --> zt : ∀ (t : ℂ), ‖t‖ ≤ 1 → z 0 t ≠ 0 ∧ ‖(z 0 t)⁻¹‖ ≤ invD ∧ F.N (↑centre + ↑radius * t) ≠ 0 ∧ ∀ (l : ℂ), Trial (fun x => ↑(potential x) - (↑centre + ↑radius * t)) (fun x => 0) (fun x => 0) 1 (F.rho (↑centre + ↑radius * t)) (F.kap (↑centre + ↑radius * t)) l → ‖l - (z 0 t * z 6 t - z 4 t * z 3 t + z 5 t * z 7 t) / z 0 t ^ 2‖ ≤ tame ^ 29 * defect + defect
  have e2 := eQ z ez
  --> e2 : Enc (1 - 1 / 32768) { X := SQ, d := dSQ, L := limbs } 4 errQ (layer { nt := ntQ, ia := iaQ, ib := ibQ, co := coQ, mul := mulQ } selXQ selYQ z)
  generalize hq : layer _ selXQ selYQ z = q at e2
  --> q : ℕ → ℂ → ℂ
  --> hq : layer { nt := ntQ, ia := iaQ, ib := ibQ, co := coQ, mul := mulQ } selXQ selYQ z = q
  --> e2 : Enc (1 - 1 / 32768) { X := SQ, d := dSQ, L := limbs } 4 errQ q
  have e3 := eG q e2
  --> e3 : Enc (1 - 1 / 32768 - 1 / 32768) { X := SG, d := dSG, L := limbs } 4 errG (layer { nt := ntG, ia := iaG, ib := ibG, co := coG, mul := mulG } selXG selYG q)
  generalize hg : layer _ selXG selYG q = g at e3
  --> g : ℕ → ℂ → ℂ
  --> hg : layer { nt := ntG, ia := iaG, ib := ibG, co := coG, mul := mulG } selXG selYG q = g
  --> e3 : Enc (1 - 1 / 32768 - 1 / 32768) { X := SG, d := dSG, L := limbs } 4 errG g
  have e4 := eH g e3
  --> e4 : Enc (1 - 1 / 32768 - 1 / 32768) { X := rawH, d := fun x x_1 => k * nH, L := limbs } 1 lostH ({ nt := ntH, ia := iaH, ib := ibH, co := coH, mul := mulH }.ap g { X := YH, d := dYH, L := limbs }.v)
  have Y0 : ∀ t, Bun.v ⟨YH, dYH, limbs⟩ 0 t = (Bun.der ⟨YH, dYH, limbs⟩).v 1 t := fun t =>
    sum_congr rfl fun l hl => by simp only [pv, Bun.der, (shape l (mem_range.1 hl)).1, dYH]; /-> t : ℂ;  l : ℕ;  hl : l ∈ range { X := YH, d := dYH, L := limbs }.der.L  ⊢ ∑ x ∈ range (if True then dh l - 1 else if 0 = 1 then dh l else 1), ↑(↑(x + 1) * YH 1 l (x + 1)) * t ^ x = ∑ x ∈ range ((if 1 = 0 then dh l - 1 else if True then dh l else 1) - 1), ↑(↑(x + 1) * YH 1 l (x + 1)) * t ^ x -/ simp
  have Y2 : ∀ t, Bun.v ⟨YH, dYH, limbs⟩ 2 t = ((∑ l ∈ range limbs, YH 2 l 0 : ℝ) : ℂ) := fun t => by simp [Bun.v, pv, dYH]
  have Y3 : ∀ t, Bun.v ⟨YH, dYH, limbs⟩ 3 t = -1 := fun t => by
    --> t : ℂ  ⊢ { X := YH, d := dYH, L := limbs }.v 3 t = -1
    have : Bun.v ⟨YH, dYH, limbs⟩ 3 t = ((∑ l ∈ range limbs, YH 3 l 0 : ℝ) : ℂ) := by simp [Bun.v, pv, dYH]
    rw [this, sum_congr rfl fun l hl => (shape l (mem_range.1 hl)).2]
    --> ⊢ ↑(∑ l ∈ range limbs, if l = 0 then -1 else 0) = -1
    simp [h.2.2.2.2.2.2.2.2.2.2.2.2.2.2.2.2.2.2.2.2.2.2.2.2.2.2.2.2.2.2.2.2.2.2.2.2.1.2.2.2.1]
  generalize (⟨YH, dYH, limbs⟩ : Bun) = Y at e4 Y0 Y2 Y3
  --> Y : Bun;  e4 : Enc (1 - 1 / 32768 - 1 / 32768) … 1 lostH (… g Y.v)
  --> Y0 : ∀ (t : ℂ), Y.v 0 t = Y.der.v 1 t;  Y2 : ∀ (t : ℂ), Y.v 2 t = ↑(∑ l ∈ range limbs, YH 2 l 0)
  --> Y3 : ∀ (t : ℂ), Y.v 3 t = -1
  generalize ∑ l ∈ range limbs, YH 2 l 0 = Ω at Y2 ⊢
  --> Ω : ℝ;  Y2 : ∀ (t : ℂ), Y.v 2 t = ↑Ω  ⊢ ∃ O, |O - Ω| ≤ total ∧ ∀ (b : ℝ), Claim b ↔ b ≤ O
  have r0 := radius_pos
  --> r0 : 0 < radius
  have rn : (radius : ℂ) ≠ 0 := Complex.ofReal_ne_zero.2 r0.ne'
  have mQ : 0 < mulQ := by unfold mulQ; /-> ⊢ 0 < 2 ^ 10 -/ positivity
  have mG : 0 < mulG := by unfold mulG; /-> ⊢ 0 < 2 ^ 2 -/ positivity
  have q0 : ∀ t, q 0 t = mulQ * (z 1 t * z 2 t) := fun t => by simp [← hq, layer, Terms.ap, ntQ, iaQ, ibQ, coQ, selXQ, selYQ]
  have q1 : ∀ t, q 1 t = mulQ * (z 0 t * z 0 t) := fun t => by simp [← hq, layer, Terms.ap, ntQ, iaQ, ibQ, coQ, selXQ, selYQ]
  have sign : ∀ t : ℝ, |t| ≤ 1 - 1 / 32768 → ∃ p, 0 ≤ p ∧
      |p * (F.rho (centre + radius * t : ℝ) * F.kap (centre + radius * t : ℝ)).re - speed t| ≤ errQ := by
    intro t ht
    --> t : ℝ;  ht : |t| ≤ 1 - 1 / 32768
    refine ⟨mulQ * (z 0 t).re ^ 2, by positivity, le_trans (le_of_eq ?_) ((Complex.abs_re_le_norm _).trans (e2 0 (by omega) t (by simpa using ht)).2)⟩
    --> ⊢ |mulQ * (z 0 ↑t).re ^ 2 * … - speed t| = |(q 0 ↑t - { X := SQ, d := dSQ, L := limbs }.v 0 ↑t).re|
    rw [Complex.sub_re, Bun.real, Complex.ofReal_re, speed]
    --> ⊢ |… - ∑ l ∈ range limbs, ∑ i ∈ range (dSQ 0 l), SQ 0 l i * t ^ i| = |(q 0 ↑t).re - ∑ l ∈ range { X := SQ, d := dSQ, L := limbs }.L, ∑ i ∈ range ({ X := SQ, d := dSQ, L := limbs }.d 0 l), { X := SQ, d := dSQ, L := limbs }.X 0 l i * t ^ i|
    refine congrArg (|· - _|) ?_
    --> ⊢ mulQ * (z 0 ↑t).re ^ 2 * (F.rho ↑(centre + radius * t) * F.kap ↑(centre + radius * t)).re = (q 0 ↑t).re
    simp [q0, z1, z2, zr]; /-> ⊢ mulQ * (z 0 ↑t).re ^ 2 * ((F.rho (↑centre + ↑radius * ↑t)).re * (F.kap (↑centre + ↑radius * ↑t)).re - (F.rho (↑centre + ↑radius * ↑t)).im * (F.kap (↑centre + ↑radius * ↑t)).im) = mulQ * ((z 0 ↑t).re * (F.rho (↑centre + ↑radius * ↑t)).re * ((z 0 ↑t).re * (F.kap (↑centre + ↑radius * ↑t)).re) - (z 0 ↑t).re * (F.rho (↑centre + ↑radius * ↑t)).im * ((z 0 ↑t).re * (F.kap (↑centre + ↑radius * ↑t)).im)) -/ ring
  obtain ⟨s1, s2, s3⟩ := h.2.2.2.2.2.2.2.2.2.2.2.2.2.2.2.2.2.2.2.2.2.2.2.2.2.2.2.2.2.2.2.2.2.2.2.2.2.2.2.2.2.1
  --> s1 : speed (-edge) + errQ < 0;  s2 : errQ < speed 0;  s3 : speed edge + errQ < 0
  have ed : edge = 1 - 1 / 32768 - 1 / 32768 := by norm_num [edge]
  refine F.bootstrap S (lo := centre + radius * -edge) (mid := centre + radius * 0) (hi := centre + radius * edge)
    (by rw [ed]; linarith) (by rw [ed]; constructor <;> linarith) ?_ ?_ ?_ (fun E => Y.v 1 ((E - centre) / radius) / (6 * radius))
    (fun E _ => ((Y.an 1 _).fun_comp (f := fun E : ℂ => (E - centre) / radius) (by fun_prop)).div_const) fun E hE l hl => ?_
  --> ⊢ (F.rho ↑(centre + radius * -edge) * F.kap ↑(centre + radius * -edge)).re < 0
  · obtain ⟨p, p0, e⟩ := sign (-edge) (by norm_num [ed, abs_le])
    --> p : ℝ;  p0 : 0 ≤ p
    --> e : |p * (F.rho ↑(centre + radius * -edge) * F.kap ↑(centre + radius * -edge)).re - speed (-edge)| ≤ errQ
    exact neg_of_mul_neg_right (by linarith [(abs_le.1 e).2]) p0
  --> ⊢ 0 < (F.rho ↑(centre + radius * 0) * F.kap ↑(centre + radius * 0)).re
  · obtain ⟨p, p0, e⟩ := sign 0 (by norm_num)
    --> p : ℝ;  p0 : 0 ≤ p
    --> e : |p * (F.rho ↑(centre + radius * 0) * F.kap ↑(centre + radius * 0)).re - speed 0| ≤ errQ
    exact pos_of_mul_pos_right (by linarith [(abs_le.1 e).1]) p0
  --> ⊢ (F.rho ↑(centre + radius * edge) * F.kap ↑(centre + radius * edge)).re < 0
  · obtain ⟨p, p0, e⟩ := sign edge (by norm_num [ed, abs_le])
    --> p : ℝ;  p0 : 0 ≤ p
    --> e : |p * (F.rho ↑(centre + radius * edge) * F.kap ↑(centre + radius * edge)).re - speed edge| ≤ errQ
    exact neg_of_mul_neg_right (by linarith [(abs_le.1 e).2]) p0
  --> E : ℝ;  hE : E ∈ Set.Ioo (centre + radius * -edge) (centre + radius * edge);  l : ℂ
  --> hl : Trial (fun x => ↑(potential x) - ↑E) (fun x => 0) (fun x => 0) 1 (F.rho ↑E) (F.kap ↑E) l
  --> ⊢ ‖(deriv F.rho ↑E * deriv F.kap ↑E - F.rho ↑E * deriv (deriv F.kap) ↑E - deriv (deriv F.rho) ↑E * F.kap ↑E) / 3 + l - ↑Ω - ((deriv F.rho ↑E * F.kap ↑E + F.rho ↑E * deriv F.kap ↑E) * (Y.v 1 ((↑E - ↑centre) / ↑radius) / (6 * ↑radius)) + 2 * F.rho ↑E * F.kap ↑E * deriv (fun E => Y.v 1 ((E - ↑centre) / ↑radius) / (6 * ↑radius)) ↑E)‖ ≤ total
  obtain ⟨t, ht, e⟩ : ∃ t : ℂ, ‖t‖ ≤ 1 - 1 / 32768 - 1 / 32768 ∧ (E : ℂ) = centre + radius * t := by
    refine ⟨((E - centre) / radius : ℝ), ?_, by push_cast; field_simp; /-> ⊢ ↑E = ↑centre + (↑E - ↑centre) -/ ring⟩
    --> ⊢ ‖↑((E - centre) / radius)‖ ≤ 1 - 1 / 32768 - 1 / 32768
    rw [Complex.norm_real, Real.norm_eq_abs, ← ed, abs_le, div_le_iff₀ r0, le_div_iff₀ r0]
    --> ⊢ -edge * radius ≤ E - centre ∧ E - centre ≤ edge * radius
    constructor <;> linarith [hE.1, hE.2]
  have dH : HasDerivAt (fun E : ℂ => Y.v 1 ((E - centre) / radius) / (6 * radius)) _ (centre + radius * t) :=
    ((Y.deriv 1 t).comp_of_eq _ (((hasDerivAt_id' _).sub_const (centre : ℂ)).div_const (radius : ℂ)) (by field_simp; ring)).div_const _
  --> dH : HasDerivAt (fun E => Y.v 1 ((E - ↑centre) / ↑radius) / (6 * ↑radius)) (Y.der.v 1 t * (1 / ↑radius) / (6 * ↑radius)) (↑centre + ↑radius * t)
  rw [e] at hl ⊢
  --> hl : Trial (fun x => ↑(potential x) - (↑centre + ↑radius * t)) (fun x => 0) (fun x => 0) 1 (F.rho (↑centre + ↑radius * t)) (F.kap (↑centre + ↑radius * t)) l
  --> ⊢ (long)
  rw [dH.deriv, show (centre + radius * t - centre) / radius = t by field_simp; /-> ⊢ ↑centre + ↑radius * t - ↑centre = ↑radius * t -/ ring]
  have t1 : ‖t‖ ≤ 1 := by linarith
  obtain ⟨ne, inv, nN, hT⟩ := zt t t1
  --> ne : z 0 t ≠ 0;  inv : ‖(z 0 t)⁻¹‖ ≤ invD;  nN : F.N (↑centre + ↑radius * t) ≠ 0
  --> hT : ∀ (l : ℂ), Trial (fun x => ↑(potential x) - (↑centre + ↑radius * t)) (fun x => 0) (fun x => 0) 1 (F.rho (↑centre + ↑radius * t)) (F.kap (↑centre + ↑radius * t)) l → ‖l - (z 0 t * z 6 t - z 4 t * z 3 t + z 5 t * z 7 t) / z 0 t ^ 2‖ ≤ tame ^ 29 * defect + defect
  --> ⊢ (long)
  have jD : Jet (z 0) t _ _ _ := ⟨(ez 0 (by omega) t t1).1, rfl, rfl, rfl⟩
  --> jD : Jet (z 0) t (z 0 t) (deriv (z 0) t) (deriv (deriv (z 0)) t)  ⊢ (long)
  have jA := jD.mul (jet_affine (F.an_rho nN)) (w := z 1) 1 (by simp [z1])
  have jK := jD.mul (jet_affine (F.an_kap nN)) (w := z 2) 1 (by simp [z2])
  have jU := jA.mul jK _ q0
  have jS := jD.mul jD _ q1
  --> jS : Jet (q 1) t (↑mulQ * (z 0 t * z 0 t)) (↑mulQ * (deriv (z 0) t * z 0 t + z 0 t * deriv (z 0) t)) (↑mulQ * (deriv (deriv (z 0)) t * z 0 t + deriv (z 0) t * deriv (z 0) t + (deriv (z 0) t * deriv (z 0) t + z 0 t * deriv (deriv (z 0)) t)))
  --> ⊢ (long)
  have q2 : q 2 t = mulQ * 3 * (deriv (z 1) t * deriv (z 2) t + radius ^ 2 * (z 0 t * z 6 t - z 4 t * z 3 t + z 5 t * z 7 t)) := by
    simp [← hq, layer, Terms.ap, ntQ, iaQ, ibQ, coQ, selXQ, selYQ, sum_range_succ, rr]; /-> ⊢ ↑mulQ * (3 * (deriv (z 1) t * deriv (z 2) t) + 3 * (↑radius * ↑radius) * (z 0 t * z 6 t) + -(3 * (↑radius * ↑radius) * (z 4 t * z 3 t)) + 3 * (↑radius * ↑radius) * (z 5 t * z 7 t)) = … -/ ring
  have q3 : q 3 t = mulQ * 2 * z 0 t * deriv (deriv (z 0)) t - mulQ * 3 * deriv (z 0) t ^ 2 := by
    simp [← hq, layer, Terms.ap, ntQ, iaQ, ibQ, coQ, selXQ, selYQ, sum_range_succ]; /-> ⊢ ↑mulQ * (2 * (z 0 t * deriv (deriv (z 0)) t) + -(3 * (deriv (z 0) t * deriv (z 0) t))) = … -/ ring
  have res : ‖Terms.ap ⟨ntH, iaH, ibH, coH, mulH⟩ g Y.v 0 t‖ ≤ Numerics.residual + lostH :=
    nle ((hres ▸ pv_norm _ _ t1) +ₙ (e4 0 (by omega) t ht).2) (by simp only [pv_sum, Bun.v]; ring) le_rfl
  have wt : ‖(z 0 t)⁻¹ ^ 4 / ((6 * rr * mulG * mulQ ^ 2 : ℝ) : ℂ)‖ ≤ weight := by
    have : 0 ≤ 6 * rr * mulG * mulQ ^ 2 := by unfold rr; /-> ⊢ 0 ≤ 6 * (radius * radius) * mulG * mulQ ^ 2 -/ positivity
    rw [norm_div, Complex.norm_of_nonneg this, norm_pow, weight]; /-> ⊢ ‖(z 0 t)⁻¹‖ ^ 4 / (6 * rr * mulG * mulQ ^ 2) ≤ invD ^ 4 / (6 * rr * mulG * mulQ ^ 2) -/ gcongr
  refine nle (hT l hl -ₙ res *ₙ wt) ?_ (add_comm _ _).le
  have := Complex.ofReal_ne_zero.2 mQ.ne'
  --> this : ↑mulQ ≠ 0  ⊢ (long)
  have := Complex.ofReal_ne_zero.2 mG.ne'
  --> this : ↑mulG ≠ 0  ⊢ (long)
  simp [← hg, layer, Terms.ap, ntG, iaG, ibG, coG, selXG, selYG, sum_range_succ, rr, ntH, iaH, ibH, coH, mulH, Y0, Y2, Y3, q2, q3, jA.2, jK.2, jU.2, jS.2]
  field_simp
  ring

theorem enclosure (h : Facts) : ∃ O, |O - (Om0 + Om1 + Om2 + Om3 + Om4 + Om5 + Om6 + Om7 + Om8 + Om9)| ≤ 73746 / 2 ^ 71759 ∧ ∀ b, Claim b ↔ b ≤ O := by
  obtain ⟨O, a, b⟩ := conclude h (L := 10) rfl (st0 h) (encM h) (encQ h) (encG h) (encH h) shapeH rfl
  --> O : ℝ;  a : |O - ∑ l ∈ range 10, YH 2 l 0| ≤ total;  b : ∀ (b : ℝ), Claim b ↔ b ≤ O
  rw [omegaH] at a
  --> a : |O - (Om0 + Om1 + Om2 + Om3 + Om4 + Om5 + Om6 + Om7 + Om8 + Om9)| ≤ total
  exact ⟨O, a.trans h.2.2.2.2.2.2.2.2.2.2.2.2.2.2.2.2.2.2.2.2.2.2.2.2.2.2.2.2.2.2.2.2.2.2.2.2.2.2.2.2.2.2.2.1, b⟩

lemma two_sided {Ω ε lo hi : ℝ} (h : ∃ O, |O - Ω| ≤ ε ∧ ∀ b, Claim b ↔ b ≤ O) (b : lo ≤ Ω - ε ∧ Ω + ε < hi) : Claim lo ∧ ¬Claim hi := by
  obtain ⟨O, a, e⟩ := h
  --> O : ℝ;  a : |O - Ω| ≤ ε;  e : ∀ (b : ℝ), Claim b ↔ b ≤ O
  rw [e, e, not_le]
  --> ⊢ lo ≤ O ∧ O < hi
  constructor <;> linarith [(abs_le.1 a).1, (abs_le.1 a).2, b.1, b.2]

end Wan

theorem main : Facts → Claim (0.466186675252259173552676…(21601 characters)) ∧ ¬Claim (0.466186675252259173552676…(21601 characters)) :=
  fun h => Wan.two_sided (Wan.enclosure h) (by norm_num [Numerics.Om0, Numerics.Om1, Numerics.Om2, Numerics.Om3, Numerics.Om4, Numerics.Om5, Numerics.Om6, Numerics.Om7, Numerics.Om8, Numerics.Om9])
end
```
